# Energy of the peptide EM (C₁₀H₁₈N₂O₅S): bounds proved in Lean

## Problem

I want rigorous lower and upper bounds on the ground-state energy of the peptide EM (C₁₀H₁₈N₂O₅S), in hartree. It has 148 electrons, whose total spin is free. The Hamiltonian is the nonrelativistic Coulomb one, with fixed point nuclei, and the energy includes their repulsion. The Lean file below gives their positions in bohr.

## Result

The exact value is between -1466.62 and -1268.42. The bounds differ by 14% of the size of the lower one.

## The claim in Lean 4

```lean
import Mathlib

open MeasureTheory

abbrev Space := EuclideanSpace ℝ (Fin 3)

/-- `N` quantum particles: their masses, their potential energy, and a condition on their wave function. -/
structure Particles (N : ℕ) where
  mass : Fin N → ℝ
  potential : (Fin N → Space) → ℝ
  Allowed : ((Fin N → Space) → ℝ) → Prop

def Particles.IsState {N : ℕ} (S : Particles N) (ψ : (Fin N → Space) → ℝ) : Prop :=
  ContDiff ℝ (⊤ : ℕ∞) ψ ∧ HasCompactSupport ψ ∧ S.Allowed ψ ∧ ∫ x, ψ x ^ 2 = 1

noncomputable def kinetic {N : ℕ} (mass : Fin N → ℝ) (ψ : (Fin N → Space) → ℝ)
    (x : Fin N → Space) : ℝ :=
  ∑ i, ∑ k, fderiv ℝ ψ x (Pi.single i (EuclideanSpace.single k 1)) ^ 2 / (2 * mass i)

noncomputable def Particles.energy {N : ℕ} (S : Particles N) (ψ : (Fin N → Space) → ℝ) : ℝ :=
  ∫ x, (kinetic S.mass ψ x + S.potential x * ψ x ^ 2)

noncomputable def Particles.groundEnergy {N : ℕ} (S : Particles N) : ℝ :=
  sInf (S.energy '' {ψ | S.IsState ψ})

/-- The Pauli principle for electrons, of which the first `up` have spin up and the rest spin down. -/
def Pauli {N : ℕ} (up : ℕ) (ψ : (Fin N → Space) → ℝ) : Prop :=
  ∀ i j : Fin N, i ≠ j → (i.val < up ↔ j.val < up) → ∀ x, ψ (x ∘ Equiv.swap i j) = -ψ x

/-- The Coulomb energy of electrons at `x`, among nuclei given as (charge, position). -/
noncomputable def coulomb {N : ℕ} (nuclei : List (ℝ × Space)) (x : Fin N → Space) : ℝ :=
  ∑ i, ((∑ j ∈ Finset.Iio i, 1 / ‖x i - x j‖) - (nuclei.map fun n => n.1 / ‖x i - n.2‖).sum)

/-- The Coulomb repulsion of the nuclei, with each pair counted once. -/
noncomputable def nuclearRepulsion : List (ℝ × Space) → ℝ
  | [] => 0
  | n :: rest => (rest.map fun m => n.1 * m.1 / ‖n.2 - m.2‖).sum + nuclearRepulsion rest

/-- `N` electrons, `up` of them with spin up, among fixed nuclei. -/
noncomputable def molecule (N up : ℕ) (nuclei : List (ℝ × Space)) : Particles N where
  mass _ := 1
  potential x := coulomb nuclei x + nuclearRepulsion nuclei
  Allowed := Pauli up

/-- The same particles, with a further condition on their wave function. -/
def Particles.restrict {N : ℕ} (S : Particles N) (P : ((Fin N → Space) → ℝ) → Prop) : Particles N :=
  { S with Allowed := fun ψ => S.Allowed ψ ∧ P ψ }

/-- The same particles, with `V` added to their potential energy. -/
def Particles.perturb {N : ℕ} (S : Particles N) (V : (Fin N → Space) → ℝ) : Particles N :=
  { S with potential := fun x => S.potential x + V x }

/-- The energy levels, by the min-max principle. They are counted from 0, with multiplicity. -/
noncomputable def Particles.level {N : ℕ} (S : Particles N) (k : ℕ) : ℝ :=
  sInf {E | ∃ ψ : Fin (k + 1) → (Fin N → Space) → ℝ, ∀ c : Fin (k + 1) → ℝ, ∑ a, c a ^ 2 = 1 →
    S.IsState (∑ a, c a • ψ a) ∧ S.energy (∑ a, c a • ψ a) ≤ E}

noncomputable def mean {N : ℕ} (f ψ : (Fin N → Space) → ℝ) : ℝ :=
  ∫ x, f x * ψ x ^ 2

/-- The value of `A` in the ground state, or its least value if there are several: the lower limit of
`A ψ` as the energy of `ψ` tends to the lowest. -/
noncomputable def Particles.groundValue {N : ℕ} (S : Particles N) (A : ((Fin N → Space) → ℝ) → ℝ) : ℝ :=
  sSup {a | ∃ ε > 0, ∀ ψ, S.IsState ψ → S.energy ψ ≤ S.groundEnergy + ε → a ≤ A ψ}

noncomputable def nuclei : List (ℝ × Space) :=
  [(6, !₂[0.548, -5.216, -7.988]), (16, !₂[-0.782, -2.309, -9.232]), (6, !₂[0.664, -0.026, -7.098]),
   (6, !₂[-0.619, 0.008, -4.53]), (6, !₂[0.626, 1.894, -2.679]), (7, !₂[-0.213, 1.445, -0.119]),
   (6, !₂[0.674, -0.502, 1.28]), (8, !₂[2.147, -2.045, 0.432]), (6, !₂[-0.519, -0.69, 3.914]),
   (7, !₂[-3.015, -1.849, 3.734]), (6, !₂[1.157, -2.286, 5.646]), (6, !₂[0.017, -2.532, 8.28]),
   (6, !₂[0.054, -0.144, 9.829]), (8, !₂[-1.361, 0.302, 11.549]), (8, !₂[1.888, 1.474, 9.161]),
   (6, !₂[-0.06, 4.592, -3.348]), (8, !₂[-1.507, 5.86, -2.137]), (8, !₂[1.087, 5.41, -5.427]),
   (1, !₂[-0.145, -5.553, -6.086]), (1, !₂[-0.071, -6.72, -9.235]), (1, !₂[2.598, -5.089, -7.996]),
   (1, !₂[2.662, -0.497, -6.924]), (1, !₂[0.481, 1.789, -8.046]), (1, !₂[-0.453, -1.852, -3.653]),
   (1, !₂[-2.623, 0.456, -4.745]), (1, !₂[2.682, 1.644, -2.776]), (1, !₂[-1.394, 2.763, 0.603]),
   (1, !₂[-0.756, 1.206, 4.711]), (1, !₂[-2.87, -3.57, 2.9]), (1, !₂[-4.203, -0.77, 2.688]),
   (1, !₂[3.03, -1.438, 5.743]), (1, !₂[1.349, -4.162, 4.812]), (1, !₂[1.06, -3.946, 9.367]),
   (1, !₂[-1.942, -3.156, 8.138]), (1, !₂[1.857, 2.935, 10.268]), (1, !₂[0.572, 7.128, -5.822])]

noncomputable def quantity : ℝ :=
  (molecule 148 74 nuclei).groundEnergy

def Claim (bound : ℝ) : Prop :=
  bound ≤ quantity
```

## Numerical facts

These assertions were checked in ball arithmetic. The proof assumes them, as the proposition `Facts` about exact real numbers, with their definitions in the namespace `Numerics`. A body of `...` stands for an array in the certificate.

```python
@table(36)
def ZZ(A:Nat)->Real:
 return 6 if A==0 else 16 if A==1 else 6 if A==2 else 6 if A==3 else 6 if A==4 else 7 if A==5 else 6 if A==6 else 8 if A==7 else 6 if A==8 else 7 if A==9 else 6 if A==10 else 6 if A==11 else 6 if A==12 else 8 if A==13 else 8 if A==14 else 6 if A==15 else 8 if A==16 else 8 if A==17 else 1 if A==18 else 1 if A==19 else 1 if A==20 else 1 if A==21 else 1 if A==22 else 1 if A==23 else 1 if A==24 else 1 if A==25 else 1 if A==26 else 1 if A==27 else 1 if A==28 else 1 if A==29 else 1 if A==30 else 1 if A==31 else 1 if A==32 else 1 if A==33 else 1 if A==34 else 1 if A==35 else 0
@table(36)
def X0(A:Nat)->Real:
 return 0.548 if A==0 else -0.782 if A==1 else 0.664 if A==2 else -0.619 if A==3 else 0.626 if A==4 else -0.213 if A==5 else 0.674 if A==6 else 2.147 if A==7 else -0.519 if A==8 else -3.015 if A==9 else 1.157 if A==10 else 0.017 if A==11 else 0.054 if A==12 else -1.361 if A==13 else 1.888 if A==14 else -0.06 if A==15 else -1.507 if A==16 else 1.087 if A==17 else -0.145 if A==18 else -0.071 if A==19 else 2.598 if A==20 else 2.662 if A==21 else 0.481 if A==22 else -0.453 if A==23 else -2.623 if A==24 else 2.682 if A==25 else -1.394 if A==26 else -0.756 if A==27 else -2.87 if A==28 else -4.203 if A==29 else 3.03 if A==30 else 1.349 if A==31 else 1.06 if A==32 else -1.942 if A==33 else 1.857 if A==34 else 0.572 if A==35 else 0
@table(36)
def X1(A:Nat)->Real:
 return -5.216 if A==0 else -2.309 if A==1 else -0.026 if A==2 else 0.008 if A==3 else 1.894 if A==4 else 1.445 if A==5 else -0.502 if A==6 else -2.045 if A==7 else -0.69 if A==8 else -1.849 if A==9 else -2.286 if A==10 else -2.532 if A==11 else -0.144 if A==12 else 0.302 if A==13 else 1.474 if A==14 else 4.592 if A==15 else 5.86 if A==16 else 5.41 if A==17 else -5.553 if A==18 else -6.72 if A==19 else -5.089 if A==20 else -0.497 if A==21 else 1.789 if A==22 else -1.852 if A==23 else 0.456 if A==24 else 1.644 if A==25 else 2.763 if A==26 else 1.206 if A==27 else -3.57 if A==28 else -0.77 if A==29 else -1.438 if A==30 else -4.162 if A==31 else -3.946 if A==32 else -3.156 if A==33 else 2.935 if A==34 else 7.128 if A==35 else 0
@table(36)
def X2(A:Nat)->Real:
 return -7.988 if A==0 else -9.232 if A==1 else -7.098 if A==2 else -4.53 if A==3 else -2.679 if A==4 else -0.119 if A==5 else 1.28 if A==6 else 0.432 if A==7 else 3.914 if A==8 else 3.734 if A==9 else 5.646 if A==10 else 8.28 if A==11 else 9.829 if A==12 else 11.549 if A==13 else 9.161 if A==14 else -3.348 if A==15 else -2.137 if A==16 else -5.427 if A==17 else -6.086 if A==18 else -9.235 if A==19 else -7.996 if A==20 else -6.924 if A==21 else -8.046 if A==22 else -3.653 if A==23 else -4.745 if A==24 else -2.776 if A==25 else 0.603 if A==26 else 4.711 if A==27 else 2.9 if A==28 else 2.688 if A==29 else 5.743 if A==30 else 4.812 if A==31 else 9.367 if A==32 else 8.138 if A==33 else 10.268 if A==34 else -5.822 if A==35 else 0

def kk(s:Real,t:Real)->Real:
 return 2/sqrt(pi)/sqrt(s)*boys(0,t/s)
def dd(A:Nat,x:Real,y:Real,z:Real)->Real:
 return (x-X0(A))**2+(y-X1(A))**2+(z-X2(A))**2
En=sum(ZZ(A)*ZZ(B)/sqrt(dd(B,X0(A),X1(A),X2(A))) if A<B else 0 for A in range(36) for B in range(36))

def bs(a:Nat)->Real: ...
def bc(a:Nat,k:Nat)->Real: ...
def C0(i:Nat,a:Nat)->Real: ...
def nb()->Nat: ...
assert all(0<bs(a) for a in range(nb()))
def bd(a:Nat,b:Nat)->Real:
 return (bc(a,0)-bc(b,0))**2+(bc(a,1)-bc(b,1))**2+(bc(a,2)-bc(b,2))**2
@table(nb(),nb())
def Ov(a:Nat,b:Nat)->Real:
 return exp(-bd(a,b)/(bs(a)+bs(b)))/sqrt(pi*(bs(a)+bs(b)))**3
@table(nb(),nb())
def ps(a:Nat,b:Nat)->Real:
 return bs(a)*bs(b)/(bs(a)+bs(b))
@table(nb(),nb(),3)
def pc(a:Nat,b:Nat,k:Nat)->Real:
 return bs(b)/(bs(a)+bs(b))*bc(a,k)+bs(a)/(bs(a)+bs(b))*bc(b,k)
@table(74,nb())
def SC(j:Nat,a:Nat)->Real:
 return sum(C0(j,b)*Ov(a,b) for b in range(nb()))
@table(75,74,74)
def GM(k:Nat,i:Nat,j:Nat)->Real:
 return sum(C0(i,a)*SC(j,a) for a in range(nb())) if k==0 else GM(k-1,i,j)-(0 if i==k-1 else GM(k-1,i,k-1)/GM(k-1,k-1,k-1))*GM(k-1,k-1,j)-(0 if j==k-1 else GM(k-1,j,k-1)/GM(k-1,k-1,k-1))*(GM(k-1,i,k-1) if i==k-1 else 0)
@table(75,74,nb())
def GC(k:Nat,i:Nat,a:Nat)->Real:
 return C0(i,a) if k==0 else GC(k-1,i,a)-(0 if i==k-1 else GM(k-1,i,k-1)/GM(k-1,k-1,k-1))*GC(k-1,k-1,a)
assert all(0<GM(k,k,k) and 0<GM(74,k,k) for k in range(74))
@table(74,nb())
def CC(i:Nat,a:Nat)->Real:
 return GC(74,i,a)/sqrt(GM(74,i,i))
@table(nb(),nb())
def PP(a:Nat,b:Nat)->Real:
 return sum(CC(i,a)*CC(i,b) for i in range(74))
@table(nb())
def pw(a:Nat)->Real:
 return sqrt(PP(a,a)*1.001)
assert all(abs(PP(a,b))<=pw(a)*pw(b) and 0.000002<=ps(a,b) for a in range(nb()) for b in range(nb()))
@table(nb(),nb())
def dr(a:Nat,b:Nat)->Nat:
 return 1 if pw(a)*pw(b)*Ov(a,b)<0.00000000000001 else 0
@table(16384)
def ge(j:Nat)->Real:
 return j/409.5123456789123-0.0001
@table(16384)
def gx(j:Nat)->Real:
 return ge(j)+0.00122
@table(16384,6)
def gb(j:Nat,k:Nat)->Real:
 return boys(k,gx(j))/factorial(k)
def gl(d:Nat,j:Nat,h:Nat,x:Real)->Nat:
 return j if d==0 else gl(d-1,j+h if ge(j+h)<x else j,h//2,x)
dmax=0.0013
rpi=2/sqrt(pi)
def fb(j:Nat,x:Real)->Real:
 d=gx(j)-x
 return gb(j,0)+d*(gb(j,1)+d*(gb(j,2)+d*(gb(j,3)+d*(gb(j,4)+d*gb(j,5))))) if abs(d)<dmax else boys(0,x)
def fc(x:Real)->Real:
 return fb(gl(14,0,8192,x),x)
def kf(s:Real,t:Real)->Real:
 return 1/sqrt(t) if 40*s<t else rpi/sqrt(s)*fc(t/s)
def sq2(x:Real)->Real:
 return x*x
def pd(a:Nat,b:Nat,c:Nat,d:Nat)->Real:
 return sq2(pc(a,b,0)-pc(c,d,0))+sq2(pc(a,b,1)-pc(c,d,1))+sq2(pc(a,b,2)-pc(c,d,2))
def mul2(a:Nat,b:Nat)->Nat:
 return 1 if a==b else 2
@table(nb(),nb())
def O2(a:Nat,b:Nat)->Real:
 return mul2(a,b)*Ov(a,b)
def row(a:Nat,b:Nat,c:Nat)->Real:
 return 0 if dr(a,b)==1 else O2(a,b)*sum(0 if dr(c,d)==1 else O2(c,d)*(4*PP(a,b)*PP(c,d)-PP(a,c)*PP(b,d)-PP(a,d)*PP(b,c))*kf(ps(a,b)+ps(c,d),pd(a,b,c,d)) for d in range(c+1))
E1=sum(PP(a,b)*(Ov(a,b)*(3/(bs(a)+bs(b))-2*bd(a,b)/(bs(a)+bs(b))**2-sum(ZZ(A)*kk(ps(a,b),dd(A,pc(a,b,0),pc(a,b,1),pc(a,b,2))) for A in range(36)))) for a in range(nb()) for b in range(nb()))
W1=sum(pw(a)*pw(b)*Ov(a,b) for a in range(nb()) for b in range(nb()))
W2=sum(pw(a)*pw(b)*Ov(a,b)*(dr(a,b)+exp(-40)/80) for a in range(nb()) for b in range(nb()))
Er=show(12000*W1*W2)
E2=sum(mul2(a,c)*sum(row(a,b,c) for b in range(a+1)) for a in range(nb()) for c in range(a+1))
assert show(2*E1+(E2+Er)/2+En)<-1268.42

def RR(A:Nat)->Real: ...
def kn(A:Nat,j:Nat)->Real: ...
def cf(m:Nat,A:Nat,j:Nat)->Real: ...
def qq(a:Nat)->Real: ...
def sg(a:Nat)->Real: ...
def mu()->Real: ...
def ff(A:Nat,l:Nat,k:Nat,i:Nat)->Real: ...
assert all(0<=qq(a) and 0<sg(a) for a in range(288))
assert 0.55<=mu() and all(0<RR(A) and RR(A)<=20 and 0<=ZZ(A) and abs(X0(A))<=20 and abs(X1(A))<=20 and abs(X2(A))<=20 for A in range(36))
def pl(m:Nat,A:Nat,t:Real)->Real:
 return sum(cf(m,A,j)*(kn(A,j)-t) if t<kn(A,j) else 0 for j in range(28))
def pls(m:Nat,A:Nat,t:Real)->Real:
 return sum(cf(m,A,j) if t<kn(A,j) else 0 for j in range(28))
@table(2,36,28)
def cn(m:Nat,A:Nat,j:Nat)->Real:
 return max(0,-cf(m,A,j))
def ple(m:Nat,A:Nat,t:Real,d:Real)->Real:
 return sum(cn(m,A,j)*max(0,d-abs(t-kn(A,j))) for j in range(28))
assert all(kn(A,j)<=RR(A)**2 for A in range(36) for j in range(28))
def SS(s:Nat)->Real:
 return exp(-6.704814+0.2209189*s)
@table(40)
def se(s:Nat)->Real:
 return kk(SS(s)+SS(s),0)/2
@table(1024)
def tg(j:Nat)->Real:
 return (0.05*(exp(0.0091*j)-0.999))**2
def look(d:Nat,j:Nat,t:Real)->Nat:
 return j if d==0 else look(d-1,j+2**(d-1) if tg(j+2**(d-1))<t*1.008 else j,t)
@table(36,1024,40)
def tb(A:Nat,j:Nat,s:Nat)->Real:
 return sum(qq(8*A+g)*(2/sqrt(pi)/sqrt(SS(s)+sg(8*A+g))*boys(1,tg(j)/(SS(s)+sg(8*A+g)))/(SS(s)+sg(8*A+g))) for g in range(8))
@table(36,1024,40)
def ta(A:Nat,j:Nat,s:Nat)->Real:
 return sum(qq(8*A+g)*kk(SS(s)+sg(8*A+g),tg(j)) for g in range(8))+tb(A,j,s)*tg(j)
def pick(x:Real,y:Real,z:Real)->Nat:
 @table(36)
 def t(A:Nat)->Real:
  return dd(A,x,y,z)
 @table(36)
 def j(A:Nat)->Nat:
  return look(10,0,t(A))
 @table(40)
 def v(s:Nat)->Real:
  return sum(ta(A,j(A),s)-tb(A,j(A),s)*t(A) for A in range(36))-se(s)
 return sum(0 if (s<39 and v(s)<v(s+1)) or (0<s and v(s)<v(s-1)) else s*prod(1 if u==s or v(u)<v(s) else 0 for u in range(40)) for s in range(40))
def near(o:Nat,x:Real,y:Real,z:Real)->Nat:
 @table(36)
 def t(A:Nat)->Real:
  return dd(A,x,y,z)
 @table(36)
 def j(A:Nat)->Nat:
  return look(10,0,t(A))
 @table(5)
 def v(s:Nat)->Real:
  return sum(ta(A,j(A),o+s)-tb(A,j(A),o+s)*t(A) for A in range(36))-se(o+s)
 return o+sum(s*prod(1 if u==s or v(u)<v(s) else 0 for u in range(5)) for s in range(5))
def sel(d:Nat,s:Nat,x:Real,y:Real,z:Real)->Nat:
 return pick(x,y,z) if 50<d or d<34 else near(min(s-2,35),x,y,z)
def va(m:Nat,s:Nat,A:Nat,j:Nat,t:Real,d:Real)->Real:
 return (0 if RR(A)**2<t-d else pl(m,A,t)-ple(m,A,t,d))+(ta(A,j,s)-tb(A,j,s)*t-ZZ(A)*((1+0.7*(d/t)**2)/sqrt(t) if 2*d<t and RR(A)**2<t else 1/RR(A)) if m==0 else 0)
def vb(m:Nat,s:Nat,A:Nat,j:Nat,t:Real,d:Real)->Real:
 return (0 if RR(A)**2<t-d else pls(m,A,t))+(tb(A,j,s)-ZZ(A)*(1/(2*t*sqrt(t)) if 2*d<t and RR(A)**2<t else 0) if m==0 else 0)
def leaf(m:Nat,s:Nat,x:Real,y:Real,z:Real,u:Real,v:Real,w:Real)->Real:
 h=u**2+v**2+w**2
 @table(36)
 def t(A:Nat)->Real:
  return dd(A,x,y,z)
 @table(36)
 def j(A:Nat)->Nat:
  return look(10,0,t(A)) if m==0 else 0
 @table(36)
 def d(A:Nat)->Real:
  return 2*(abs(x-X0(A))*u+abs(y-X1(A))*v+abs(z-X2(A))*w)+h
 @table(36)
 def b(A:Nat)->Real:
  return vb(m,s,A,j(A),t(A),d(A))
 return (mu()-se(s) if m==0 else 0.99982)+sum(va(m,s,A,j(A),t(A),d(A)) for A in range(36))-(2*(abs(sum(b(A)*(x-X0(A)) for A in range(36)))*u+abs(sum(b(A)*(y-X1(A)) for A in range(36)))*v+abs(sum(b(A)*(z-X2(A)) for A in range(36)))*w)+abs(sum(b(A) for A in range(36)))*h)
def tree(d:Nat,m:Nat,s:Nat,x:Real,y:Real,z:Real,u:Real,v:Real,w:Real)->Nat:
 p=sel(d,s,x,y,z) if m==0 and d%3==0 else s
 return 1 if d==0 else 0 if 0<leaf(m,p,x,y,z,u,v,w) else (tree(d-1,m,p,x+u/2,y,z,u/2,v,w) if tree(d-1,m,p,x-u/2,y,z,u/2,v,w)==0 else 1) if v<u*1.01 and w<u*1.01 else (tree(d-1,m,p,x,y+v/2,z,u,v/2,w) if tree(d-1,m,p,x,y-v/2,z,u,v/2,w)==0 else 1) if w<v*1.01 else (tree(d-1,m,p,x,y,z+w/2,u,v,w/2) if tree(d-1,m,p,x,y,z-w/2,u,v,w/2)==0 else 1)
def eg(i:Nat)->Real:
 return -300 if i==0 else 300 if i==20 else 1.5*i-15
@table(36,12001)
def rr(A:Nat,i:Nat)->Real:
 return RR(A) if i==12000 else 0.0003+0.4/ZZ(A)*(exp(log(1+(RR(A)-0.0003)*ZZ(A)/0.4)*i/12000)-1)
def pu(m:Nat,A:Nat,a:Real,b:Real)->Real:
 return pl(m,A,a)+abs(pls(m,A,a))*(b-a)+sum(abs(cf(m,A,j))*max(0,b-a-abs(a-kn(A,j))) for j in range(28))
@table(36,12000)
def wl(A:Nat,i:Nat)->Real:
 return (0.000005-pu(1,A,rr(A,i)**2,rr(A,i+1)**2))/2
@table(36,12000)
def qu(A:Nat,i:Nat)->Real:
 c=pu(0,A,rr(A,i)**2,rr(A,i+1)**2)-ZZ(A)/RR(A)
 return ZZ(A)*rr(A,i)+c*rr(A,i)**2+max(0,ZZ(A)+2*c*rr(A,i))*(rr(A,i+1)-rr(A,i))+abs(c)*(rr(A,i+1)-rr(A,i))**2
def hh(A:Nat,i:Nat)->Real:
 return rr(A,i+1)-rr(A,i)
def ql(A:Nat,l:Nat,i:Nat)->Real:
 return qu(A,i)-real(l)*(real(l)+1)*wl(A,i)
@table(36,3,12000)
def cl(A:Nat,l:Nat,i:Nat)->Real:
 return 2*(wl(A,i)*rr(A,i)**2-abs(ql(A,l,i))*hh(A,i)**2)/hh(A,i)
def fz(A:Nat,l:Nat,i:Nat,k:Nat)->Real:
 return 1 if k==0 else ff(A,l,k-1,i//2) if i%2==0 and l<2 else 0
def dz(A:Nat,l:Nat,i:Nat)->Real:
 return ql(A,l,i//2)*hh(A,i//2) if i%2==0 else 0

def q0(A:Nat)->Real:
 return ZZ(A)+abs(pu(0,A,0,rr(A,0)**2))*rr(A,0)
assert all(0<rr(A,0) and q0(A)*rr(A,0)<=(0.000005-pu(1,A,0,rr(A,0)**2))/2 and all(0<hh(A,i) and 0<rr(A,i) and 0<=wl(A,i) and all(0<=cl(A,l,i) for l in range(3)) for i in range(12000)) for A in range(36))
def ix(j:Nat,k:Nat)->Nat:
 return j*(j+1)//2+k if k<j else k*(k+1)//2+j
def rnd(d:Nat,y:Real,h:Real,x:Real)->Real:
 return y if d==0 else rnd(d-1,y+h if y<x else y-h,h/2,x)
def rst(n:Nat,x:Real)->Real:
 return rnd(70,0.1234567,98765,x) if n%128==0 else x
# Riccati recursion from the outside in. The proof uses only the assertions about it.
@table(24001,36,3,15)
def ric(n:Nat,A:Nat,l:Nat,e:Nat)->Real:
 j=0 if e<1 else 1 if e<3 else 2 if e<6 else 3 if e<10 else 4
 k=e-j*(j+1)//2
 i=24000-n
 return (1 if j==k and 0<j else 0) if n==0 else rst(n,(cl(A,l,i//2) if j==0 else 0 if k==0 else ric(n-1,A,l,e))-(0.0000000000001 if j==k else 0)-(-cl(A,l,i//2) if j==0 else sum(ric(n-1,A,l,ix(j,a))*fz(A,l,i,a) for a in range(1 if i%2==1 or l==2 else 5)))*(-cl(A,l,i//2) if k==0 else sum(ric(n-1,A,l,ix(k,a))*fz(A,l,i,a) for a in range(1 if i%2==1 or l==2 else 5)))/(cl(A,l,i//2)-dz(A,l,i)+(ric(n-1,A,l,0) if i%2==1 or l==2 else sum(fz(A,l,i,a)*sum(ric(n-1,A,l,ix(a,b))*fz(A,l,i,b) for b in range(5)) for a in range(5)))))
def VV(A:Nat,l:Nat,i:Nat,j:Nat,k:Nat)->Real:
 return (1 if j==k and 0<j else 0) if i==24000 else ric(24000-i,A,l,ix(j,k))
def gm(A:Nat,l:Nat,i:Nat,j:Nat)->Real:
 return sum(VV(A,l,i+1,j,a)*fz(A,l,i,a) for a in range(5))
def loc(A:Nat,l:Nat,i:Nat,j:Nat,k:Nat)->Real:
 return (cl(A,l,i//2)-dz(A,l,i)+sum(fz(A,l,i,a)*gm(A,l,i,a) for a in range(5)) if k==5 else -cl(A,l,i//2) if k==0 else sum(VV(A,l,i+1,a,k)*fz(A,l,i,a) for a in range(5))) if j==5 else (-cl(A,l,i//2) if j==0 else gm(A,l,i,j)) if k==5 else (cl(A,l,i//2) if j==0 and k==0 else 0 if j==0 or k==0 else VV(A,l,i+1,j,k))-VV(A,l,i,j,k)
assert all(q0(A)*rr(A,0)**2<=VV(A,l,0,0,0) and all(psd(6,lambda j,k:loc(A,l,i,j,k)) for i in range(24000)) for A in range(36) for l in range(3))
def nf(A:Nat,l:Nat,k:Nat)->Real:
 return sum(ff(A,l,k,i)**2/(hh(A,i)*rr(A,i)*rr(A,i+1)) for i in range(12000))
DD=sum(qq(a)*qq(b)*kk(sg(a)+sg(b),dd(b//8,X0(a//8),X1(a//8),X2(a//8))) for a in range(288) for b in range(288))
assert -1466.62<=show(En-148*mu()-DD/2-2*sum(nf(A,0 if j==0 else 1,k) for A in range(36) for j in range(4) for k in range(4)))
assert all(tree(60,m,0,(eg(i//20)+eg(i//20+1))/2,(eg(i%20)+eg(i%20+1))/2,(eg(k)+eg(k+1))/2,(eg(i//20+1)-eg(i//20))/2,(eg(i%20+1)-eg(i%20))/2,(eg(k+1)-eg(k))/2)==0 for m in range(2) for i in range(400) for k in range(20))
```

The certificate's arrays, by value or by size: bs: 358; bc: 358 × 3; C0: 74 × 358; nb = 358; RR: 36; kn: 36 × 28; cf: 2 × 36 × 28; qq: 288; sg: 288; mu = 0.67222768525715; ff: 36 × 2 × 4 × 12000.

The calls to `show` printed:

```text
[0.03945649111488637995957319 +/- 6.97e-28]
[-1268.451672177327639935531 +/- 2.03e-21]
[-1466.611411780476402723507 +/- 2.07e-22]
```

## Proof

Comments that start with `-->` or `/->` are Lean's own output: what is new in the first goal and its hypotheses before the next tactic, apart from very long entries. In them, … is a subterm that hasn't changed since that goal or hypothesis was last shown.

```lean
noncomputable section
open MeasureTheory Real Set
lemma nsq (x:Space): ‖x‖^2=x 0^2+x 1^2+x 2^2 := by
  simp [EuclideanSpace.norm_sq_eq,Fin.sum_univ_three]
def ga (s:ℝ) (c x:Space):ℝ := exp (-‖c-x‖^2/s)/√(π*s)^3
lemma ga0 (s c x): 0≤ ga s c x := by unfold ga; positivity
lemma gas (s c x): ga s c x=ga s x c := by simp [ga,norm_sub_rev]
lemma ga1 {s:ℝ} (h:0< s) (c): ∫ x,ga s c x=1 := by
  unfold ga
  --> ⊢ ∫ (x : Space), rexp (-‖c - x‖ ^ 2 / s) / √(π * s) ^ 3 = 1
  rw [integral_div,integral_sub_left_eq_self (fun x:Space=>exp (-‖x‖^2/s))]
  --> ⊢ (∫ (x : Space), rexp (-‖x‖ ^ 2 / s) ∂volume) / √(π * s) ^ 3 = 1
  simp_rw [show ∀ t:ℝ,-t/s= -s⁻¹*t from fun t=>by ring]
  --> ⊢ (∫ (x : Space), rexp (-s⁻¹ * ‖x‖ ^ 2) ∂volume) / √(π * s) ^ 3 = 1
  rw [GaussianFourier.integral_rexp_neg_mul_sq_norm (by positivity),div_eq_one_iff_eq (by positivity),div_inv_eq_mul,sqrt_eq_rpow,←rpow_natCast,←rpow_mul (by positivity)]
  --> ⊢ (π * s) ^ (↑(Module.finrank ℝ Space) / 2) = (π * s) ^ (1 / 2 * ↑3)
  norm_num
lemma gai {s:ℝ} (h:0< s) (c): Integrable (ga s c) := integrable_of_integral_eq_one (ga1 h c)
lemma gam {s t:ℝ} (h:0< s) (k:0< t) (c d x): ga s c x*ga t d x=ga (s+t) c d*ga (s*t/(s+t)) ((t/(s+t))•c+(s/(s+t))•d) x := by
  unfold ga
  --> ⊢ rexp (-‖c - x‖ ^ 2 / s) / √(π * s) ^ 3 * (rexp (-‖d - x‖ ^ 2 / t) / √(π * t) ^ 3) = rexp (-‖c - d‖ ^ 2 / (s + t)) / √(π * (s + t)) ^ 3 * (rexp (-‖(t / (s + t)) • c + (s / (s + t)) • d - x‖ ^ 2 / (s * t / (s + t))) / √(π * (s * t / (s + t))) ^ 3)
  rw [div_mul_div_comm,div_mul_div_comm,←exp_add,←exp_add,←mul_pow,←mul_pow,←sqrt_mul (by positivity),←sqrt_mul (by positivity)]
  --> ⊢ rexp (-‖c - x‖ ^ 2 / s + -‖d - x‖ ^ 2 / t) / √(π * s * (π * t)) ^ 3 = rexp (-‖c - d‖ ^ 2 / (s + t) + … / (s * t / (s + t))) / √(π * (s + t) * (π * (s * t / (s + t)))) ^ 3
  congr 2
  --> ⊢ -‖c - x‖ ^ 2 / s + -‖d - x‖ ^ 2 / t = -‖c - d‖ ^ 2 / (s + t) + …
  · simp only [nsq]; simp; field_simp; ring
  --> ⊢ √(π * s * (π * t)) = √(π * (s + t) * (π * (s * t / (s + t))))
  · congr 1; /-> ⊢ π * s * (π * t) = π * (s + t) * (π * (s * t / (s + t))) -/ field_simp
lemma gac {s t:ℝ} (h:0< s) (k:0< t) (c d): ∫ x,ga s c x*ga t d x=ga (s+t) c d := by
  simp_rw [gam h k]; /-> ⊢ ∫ (x : Space), ga (s + t) c d * ga (s * t / (s + t)) ((t / (s + t)) • c + (s / (s + t)) • d) x = ga (s + t) c d -/ rw [integral_const_mul,ga1 (by positivity),mul_one]
lemma gaci {s t:ℝ} (h:0< s) (k:0< t) (c d): Integrable fun x=>ga s c x*ga t d x := by
  simp_rw [gam h k]; /-> ⊢ Integrable (fun x => ga (s + t) c d * ga (s * t / (s + t)) ((t / (s + t)) • c + (s / (s + t)) • d) x) volume -/ exact (gai (by positivity) _).const_mul _
def ke (s:ℝ) (c x:Space):ℝ := π*∫ v in Ioi 0,ga (s+v) c x
lemma kes (s c x): ke s c x=ke s x c := by simp only [ke,gas _ c]
lemma ke0 (s c x): 0≤ ke s c x := mul_nonneg pi_pos.le (integral_nonneg fun _=>ga0 ..)
lemma kesub {s:ℝ} (h:0≤ s) (c x): ke s c x=2/√π*∫ u in {u:ℝ|0< u∧s*u^2<1},exp (-‖c-x‖^2*u^2) := by
  have m:MeasurableSet {u:ℝ|0< u∧s*u^2<1} := by measurability
  have e:(fun u:ℝ=>(u^2)⁻¹-s) '' {u:ℝ|0< u∧s*u^2<1}=Ioi 0 := by
    ext v; constructor
    --> v : ℝ  ⊢ v ∈ (fun u => (u ^ 2)⁻¹ - s) '' {u | 0 < u ∧ s * u ^ 2 < 1} → v ∈ Ioi 0
    · rintro ⟨u,⟨a,b⟩,rfl⟩
      --> u : ℝ;  a : 0 < u;  b : s * u ^ 2 < 1  ⊢ (fun u => (u ^ 2)⁻¹ - s) u ∈ Ioi 0
      simp only [mem_Ioi,sub_pos]; /-> ⊢ s < (u ^ 2)⁻¹ -/ rwa [←one_div,lt_div_iff₀ (by positivity)]
    --> v : ℝ  ⊢ v ∈ Ioi 0 → v ∈ (fun u => (u ^ 2)⁻¹ - s) '' {u | 0 < u ∧ s * u ^ 2 < 1}
    · intro (a:0< v)
      --> a : 0 < v
      have p:0< s+v := by positivity
      refine ⟨(√(s+v))⁻¹,⟨by positivity,?_⟩,by simp [sq_sqrt p.le]⟩
      --> ⊢ s * (√(s + v))⁻¹ ^ 2 < 1
      rw [inv_pow,sq_sqrt p.le,mul_inv_lt_iff₀ p]; /-> ⊢ s < 1 * (s + v) -/ linarith
  rw [ke,←e,integral_image_eq_integral_abs_deriv_smul m (f':=fun u=> -(2/u^3)),←integral_const_mul,←integral_const_mul]
  --> ⊢ ∫ (a : ℝ) in {u | 0 < u ∧ s * u ^ 2 < 1}, π * |(-(2 / a ^ 3))| • ga (s + ((a ^ 2)⁻¹ - s)) c x = ∫ (a : ℝ) in {u | 0 < u ∧ s * u ^ 2 < 1}, 2 / √π * rexp (-‖c - x‖ ^ 2 * a ^ 2)
  · refine setIntegral_congr_fun m fun u ⟨a,_⟩=>?_
    --> u : ℝ;  x✝ : u ∈ {u | 0 < u ∧ s * u ^ 2 < 1};  a : 0 < u;  right✝ : s * u ^ 2 < 1
    --> ⊢ π * |(-(2 / u ^ 3))| • ga (s + ((u ^ 2)⁻¹ - s)) c x = 2 / √π * rexp (-‖c - x‖ ^ 2 * u ^ 2)
    simp only [add_sub_cancel,ga,abs_neg,div_inv_eq_mul,smul_eq_mul]
    --> ⊢ π * (|2 / u ^ 3| * (rexp (-‖c - x‖ ^ 2 * u ^ 2) / √(π * (u ^ 2)⁻¹) ^ 3)) = …
    rw [abs_of_pos (by positivity),sqrt_mul pi_pos.le,sqrt_inv,sqrt_sq a.le]
    --> ⊢ π * (2 / u ^ 3 * (rexp (-‖c - x‖ ^ 2 * u ^ 2) / (√π * u⁻¹) ^ 3)) = 2 / √π * rexp (-‖c - x‖ ^ 2 * u ^ 2)
    field_simp; /-> ⊢ π = √π ^ 2 -/ rw [sq_sqrt pi_pos.le]
  --> ⊢ ∀ x ∈ {u | 0 < u ∧ s * u ^ 2 < 1}, HasDerivWithinAt (fun u => (u ^ 2)⁻¹ - s) (-(2 / x ^ 3)) {u | 0 < u ∧ s * u ^ 2 < 1} x
  · intro u ⟨a,_⟩
    --> u : ℝ;  a : 0 < u;  right✝ : s * u ^ 2 < 1
    --> ⊢ HasDerivWithinAt (fun u => (u ^ 2)⁻¹ - s) (-(2 / u ^ 3)) {u | 0 < u ∧ s * u ^ 2 < 1} u
    exact ((((hasDerivAt_pow 2 u).inv (by positivity)).sub_const s).congr_deriv (by norm_num; field_simp)).hasDerivWithinAt
  --> ⊢ InjOn (fun u => (u ^ 2)⁻¹ - s) {u | 0 < u ∧ s * u ^ 2 < 1}
  · intro u a v b e
    --> u : ℝ;  a : u ∈ {u | 0 < u ∧ s * u ^ 2 < 1};  v : ℝ;  b : v ∈ {u | 0 < u ∧ s * u ^ 2 < 1}
    --> e : (fun u => (u ^ 2)⁻¹ - s) u = (fun u => (u ^ 2)⁻¹ - s) v  ⊢ u = v
    exact (sq_eq_sq₀ a.1.le b.1.le).1 (by simpa using e)
lemma ghalf {r:ℝ} (h:0≤ r): 2/√π*∫ u in Ioi 0,exp (-r^2*u^2)=1/r := by
  rw [integral_gaussian_Ioi,sqrt_div pi_pos.le,sqrt_sq h]; field_simp
lemma kez (c x): ke 0 c x=1/‖c-x‖ := by
  rw [kesub le_rfl,←ghalf (norm_nonneg _)]; /-> ⊢ 2 / √π * ∫ (u : ℝ) in {u | 0 < u ∧ 0 * u ^ 2 < 1}, rexp (-‖c - x‖ ^ 2 * u ^ 2) = 2 / √π * ∫ (u : ℝ) in Ioi 0, rexp (-‖c - x‖ ^ 2 * u ^ 2) -/ simp [Ioi]
lemma kei {s:ℝ} (h:0< s) (c x): ke s c x=2/√π*∫ u in 0..1/√s,exp (-‖c-x‖^2*u^2) := by
  rw [kesub h.le,intervalIntegral.integral_of_le (by positivity),integral_Ioc_eq_integral_Ioo]
  --> ⊢ 2 / √π * ∫ (u : ℝ) in {u | 0 < u ∧ s * u ^ 2 < 1}, rexp (-‖c - x‖ ^ 2 * u ^ 2) = 2 / √π * ∫ (t : ℝ) in Ioo 0 (1 / √s), rexp (-‖c - x‖ ^ 2 * t ^ 2) ∂volume
  congr 3; ext u
  --> u : ℝ  ⊢ u ∈ {u | 0 < u ∧ s * u ^ 2 < 1} ↔ u ∈ Ioo 0 (1 / √s)
  refine and_congr_right fun a=>?_
  --> a : 0 < u  ⊢ s * u ^ 2 < 1 ↔ u < 1 / √s
  rw [lt_div_iff₀ (by positivity),←sq_lt_one_iff₀ (a:=u*√s) (by positivity),mul_pow,sq_sqrt h.le,mul_comm]
lemma kek {s:ℝ} (h:0< s) (c x): ke s c x=Numerics.kk s (‖c-x‖^2) := by
  have:=intervalIntegral.integral_comp_div (a:=0) (b:=1) (fun u=>exp (-‖c-x‖^2*u^2)) (sqrt_pos.2 h).ne'
  --> this : ∫ (x_1 : ℝ) in 0..1, rexp (-‖c - x‖ ^ 2 * (x_1 / √s) ^ 2) = √s • ∫ (x_1 : ℝ) in 0 / √s..1 / √s, rexp (-‖c - x‖ ^ 2 * x_1 ^ 2)
  have e:Numerics.boys 0 (‖c-x‖^2/s)=∫ u in (0:ℝ)..1,exp (-‖c-x‖^2*(u/√s)^2) := by
    unfold Numerics.boys; congr 1; ext u; rw [div_pow,sq_sqrt h.le]; /-> u : ℝ  ⊢ u ^ (2 * 0) * rexp (-(‖c - x‖ ^ 2 / s) * u ^ 2) = rexp (-‖c - x‖ ^ 2 * (u ^ 2 / s)) -/ ring_nf
  rw [kei h,Numerics.kk,e,this,zero_div,smul_eq_mul]; /-> ⊢ 2 / √π * ∫ (u : ℝ) in 0..1 / √s, rexp (-‖c - x‖ ^ 2 * u ^ 2) = 2 / √π / √s * (√s * ∫ (x_1 : ℝ) in 0..1 / √s, rexp (-‖c - x‖ ^ 2 * x_1 ^ 2)) -/ field_simp
lemma kep {s:ℝ} (h:0< s) (c x): 0< ke s c x := by
  rw [kei h]
  --> ⊢ 0 < 2 / √π * ∫ (u : ℝ) in 0..1 / √s, rexp (-‖c - x‖ ^ 2 * u ^ 2)
  exact mul_pos (by positivity) (intervalIntegral.intervalIntegral_pos_of_pos (Continuous.intervalIntegrable (by fun_prop) _ _) (fun _=>exp_pos _) (by positivity))
lemma keI {s:ℝ} (h:0< s) (c x): Integrable (fun v=>ga (s+v) c x) (volume.restrict (Ioi 0)) :=
  .of_integral_ne_zero (right_ne_zero_of_mul (kep h c x).ne')
lemma ketail {s:ℝ} (h:0< s) {c x:Space} (n:c≠x): 1/‖c-x‖-ke s c x=2/√π*∫ u in Ioi (1/√s),exp (-‖c-x‖^2*u^2) := by
  have i:=integrable_exp_neg_mul_sq (pow_pos (norm_sub_pos_iff.2 n) 2)
  --> i : Integrable (fun x_1 => rexp (-‖c - x‖ ^ 2 * x_1 ^ 2)) volume
  rw [kei h,←ghalf (norm_nonneg _),←intervalIntegral.integral_interval_add_Ioi (b:=1/√s) i.integrableOn i.integrableOn]; /-> ⊢ 2 / √π * ((∫ (x_1 : ℝ) in 0..1 / √s, rexp (-‖c - x‖ ^ 2 * x_1 ^ 2)) + ∫ (x_1 : ℝ) in Ioi (1 / √s), rexp (-‖c - x‖ ^ 2 * x_1 ^ 2) ∂volume) - 2 / √π * ∫ (u : ℝ) in 0..1 / √s, rexp (-‖c - x‖ ^ 2 * u ^ 2) = … -/ ring
lemma kele {s:ℝ} (h:0< s) {c x:Space} (n:c≠x): ke s c x≤1/‖c-x‖ := by
  rw [←sub_nonneg,ketail h n]; /-> ⊢ 0 ≤ 2 / √π * ∫ (u : ℝ) in Ioi (1 / √s), rexp (-‖c - x‖ ^ 2 * u ^ 2) -/ positivity
lemma kec {s t:ℝ} (h:0< s) (k:0≤ t) (c d): ∫ x,ga s c x*ke t d x=ke (s+t) c d := by
  have e:∀ᵐ v ∂volume.restrict (Ioi 0),ga (s+t+v) c d=∫ x,ga s c x*ga (t+v) d x :=
    ae_restrict_of_forall_mem measurableSet_Ioi fun v (a:0< v)=>by rw [gac h (by positivity),add_assoc]
  unfold ke
  --> ⊢ ∫ (x : Space), ga s c x * (π * ∫ (v : ℝ) in Ioi 0, ga (t + v) d x) = π * ∫ (v : ℝ) in Ioi 0, ga (s + t + v) c d
  rw [integral_congr_ae e,integral_integral_swap,←integral_const_mul]
  --> ⊢ … = ∫ (a : Space), π * ∫ (x : ℝ) in Ioi 0, ga s c a * ga (t + x) d a
  · congr 1; ext x; rw [integral_const_mul]; /-> x : Space  ⊢ ga s c x * (π * ∫ (v : ℝ) in Ioi 0, ga (t + v) d x) = π * (ga s c x * ∫ (a : ℝ) in Ioi 0, ga (t + a) d x) -/ ring
  --> ⊢ Integrable (Function.uncurry fun a x => ga s c x * ga (t + a) d x) ((volume.restrict (Ioi 0)).prod volume)
  refine (integrable_prod_iff (Measurable.aestronglyMeasurable (by unfold ga Function.uncurry; fun_prop))).2 ⟨?_,?_⟩
  --> ⊢ ∀ᵐ (x : ℝ) ∂volume.restrict (Ioi 0), Integrable (fun y => Function.uncurry (fun a x => ga s c x * ga (t + a) d x) (x, y)) volume
  · exact ae_restrict_of_forall_mem measurableSet_Ioi fun v (a:0< v)=>gaci (t:=t+v) h (by positivity) c d
  --> ⊢ Integrable (fun x => ∫ (y : Space), ‖Function.uncurry (fun a x => ga s c x * ga (t + a) d x) (x, y)‖) (volume.restrict (Ioi 0))
  · simp only [Function.uncurry,norm_mul,norm_of_nonneg (ga0 _ _ _)]
    --> ⊢ Integrable (fun x => ∫ (y : Space), ga s c y * ga (t + x) d y) (volume.restrict (Ioi 0))
    exact (keI (by positivity) c d).congr e
/-- An integrable function with its integral. -/
def HI {α} [MeasurableSpace α] (μ:Measure α) (f:α→ℝ) (v:ℝ):Prop := Integrable f μ ∧ ∫ x,f x ∂μ=v
section
variable {α:Type} [MeasurableSpace α] {μ:Measure α} {f g:α→ℝ} {a b:ℝ}
lemma HI.of (h:Integrable f μ): HI μ f (∫ x,f x ∂μ) := ⟨h,rfl⟩
lemma HI.add (h:HI μ f a) (k:HI μ g b): HI μ (fun x=>f x+g x) (a+b) := ⟨h.1.add k.1,by rw [integral_add h.1 k.1,h.2,k.2]⟩
lemma HI.sub (h:HI μ f a) (k:HI μ g b): HI μ (fun x=>f x-g x) (a-b) := ⟨h.1.sub k.1,by rw [integral_sub h.1 k.1,h.2,k.2]⟩
lemma HI.mul (h:HI μ f a) (c:ℝ): HI μ (fun x=>c*f x) (c*a) := ⟨h.1.const_mul c,by rw [integral_const_mul,h.2]⟩
lemma HI.sum {ι:Type} (s:Finset ι) {f:ι→α→ℝ} {a:ι→ℝ} (h:∀i∈s,HI μ (f i) (a i)): HI μ (fun x=>∑ i∈s,f i x) (∑ i∈s,a i) := …  -- left out, as it's much like another proof
lemma HI.all {ι:Type} [Fintype ι] {f:ι→α→ℝ} {a:ι→ℝ} (h:∀i,HI μ (f i) (a i)): HI μ (fun x=>∑ i,f i x) (∑ i,a i) := .sum _ fun i _=>h i
lemma HI.cg (h:HI μ f a) (e:∀x,f x=g x) (k:a=b): HI μ g b := by rwa [←k,←funext e]
lemma HI.le (h:HI μ f a) (k:HI μ g b) (e:∀x,f x≤ g x): a≤ b := by rw [←h.2,←k.2]; exact integral_mono h.1 k.1 e
lemma HI.eq (h:HI μ f a) (k:HI μ g b) (e:∀x,f x=g x): a=b := by rw [←h.2,←k.2,funext e]
lemma HI.pos (h:HI μ f a) (e:∀x,0≤ f x): 0≤ a := by rw [←h.2]; exact integral_nonneg e
end
lemma keH {s t:ℝ} (h:0< s) (k:0≤ t) (c d): HI volume (fun x=>ga s c x*ke t d x) (ke (s+t) c d) :=
  ⟨.of_integral_ne_zero (by rw [kec h k]; exact (kep (by positivity) _ _).ne'),kec h k c d⟩
lemma gaN {s:ℝ} (h:0< s) (c d): HI volume (fun x=>ga s c x*(1/‖d-x‖)) (ke s c d) := by
  simpa only [kez,add_zero] using keH h le_rfl c d
lemma gaE {s t:ℝ} (h:0< s) (k:0< t) (c d): HI (volume.prod volume) (fun p:Space×Space=>ga s c p.1*(ga t d p.2*(1/‖p.1-p.2‖))) (ke (s+t) c d) := by
  have i:Integrable (fun p:Space×Space=>ga s c p.1*(ga t d p.2*(1/‖p.1-p.2‖))) (volume.prod volume) := by
    refine (integrable_prod_iff (Measurable.aestronglyMeasurable (by unfold ga; fun_prop))).2 ⟨.of_forall fun x=>((gaN k d x).mul (ga s c x)).1,?_⟩
    --> ⊢ Integrable (fun x => ∫ (y : Space), ‖ga s c (x, y).1 * (ga t d (x, y).2 * (1 / ‖(x, y).1 - (x, y).2‖))‖) volume
    simp only [norm_mul,norm_div,norm_one,norm_norm,norm_of_nonneg (ga0 _ _ _),integral_const_mul,(gaN k _ _).2]
    --> ⊢ Integrable (fun x => ga s c x * ke t d x) volume
    exact (keH h k.le c d).1
  refine ⟨i,?_⟩
  --> ⊢ ∫ (x : Space × Space), … x ∂volume.prod volume = ke (s + t) c d
  rw [integral_prod _ i]; /-> ⊢ ∫ (x : Space) (y : Space), ga s c (x, y).1 * (ga t d (x, y).2 * (1 / ‖(x, y).1 - (x, y).2‖)) = ke (s + t) c d -/ simp only [integral_const_mul,(gaN k _ _).2,kec h k.le]
lemma kepsd {ι:Type} [Fintype ι] (q s:ι→ℝ) (c:ι→Space) (h:∀i,0< s i): 0≤∑ i,∑ j,q i*q j*ke (s i+s j) (c i) (c j) := by
  have H:=HI.all fun i=>HI.all fun j=>((HI.of (keI (add_pos (h i) (h j)) (c i) (c j))).mul π).mul (q i*q j)
  --> H : HI (volume.restrict (Ioi 0)) (fun x => ∑ i, ∑ i_1, q i * q i_1 * (π * ga (s i + s i_1 + x) (c i) (c i_1))) (∑ i, ∑ i_1, q i * q i_1 * (π * ∫ (x : ℝ) in Ioi 0, ga (s i + s i_1 + x) (c i) (c i_1)))
  refine le_of_le_of_eq (setIntegral_nonneg measurableSet_Ioi fun v (a:0< v)=>?_) H.2
  --> v : ℝ;  a : 0 < v  ⊢ 0 ≤ ∑ i, ∑ i_1, q i * q i_1 * (π * ga (s i + s i_1 + v) (c i) (c i_1))
  have p i:0< s i+v/2 := by linarith [h i]
  have K:=(HI.all fun i=>HI.all fun j=>((HI.of (gaci (p i) (p j) (c i) (c j))).mul π).mul (q i*q j)).pos fun x=>by
    --> x : Space
    --> ⊢ 0 ≤ ∑ i, ∑ i_1, q i * q i_1 * (π * (ga (s i + v / 2) (c i) x * ga (s i_1 + v / 2) (c i_1) x))
    refine (mul_nonneg pi_pos.le (mul_self_nonneg (∑ i,q i*ga (s i+v/2) (c i) x))).trans_eq ?_
    --> ⊢ π * ((∑ i, q i * ga (s i + v / 2) (c i) x) * ∑ i, q i * ga (s i + v / 2) (c i) x) = …
    rw [Finset.sum_mul_sum]; simp only [Finset.mul_sum]; congr! 2; /-> x✝¹ : ι;  a✝¹ : x✝¹ ∈ Finset.univ;  x✝ : ι;  a✝ : x✝ ∈ Finset.univ  ⊢ π * (q x✝¹ * ga (s x✝¹ + v / 2) (c x✝¹) x * (q x✝ * ga (s x✝ + v / 2) (c x✝) x)) = q x✝¹ * q x✝ * (π * (ga (s x✝¹ + v / 2) (c x✝¹) x * ga (s x✝ + v / 2) (c x✝) x)) -/ ring
  --> K : 0 ≤ ∑ i, ∑ i_1, q i * q i_1 * (π * ∫ (x : Space), ga (s i + v / 2) (c i) x * ga (s i_1 + v / 2) (c i_1) x)
  refine K.trans_eq ?_
  --> ⊢ ∑ i, ∑ i_1, q i * q i_1 * (π * ∫ (x : Space), ga (s i + v / 2) (c i) x * ga (s i_1 + v / 2) (c i_1) x) = …
  congr! 4; rw [gac (p _) (p _)]; congr 1; /-> x✝¹ : ι;  a✝¹ : x✝¹ ∈ Finset.univ;  x✝ : ι;  a✝ : x✝ ∈ Finset.univ  ⊢ s x✝¹ + v / 2 + (s x✝ + v / 2) = s x✝¹ + s x✝ + v -/ ring
lemma onsager {N M:ℕ} (q t:Fin M→ℝ) (c:Fin M→Space) (s:Fin N→ℝ) (x:Fin N→Space) (ht:∀i,0< t i) (hs:∀i,0< s i) (hx:∀i j,i≠j→x i≠x j):
    ∑ i,(∑ a,q a*ke (s i+t a) (x i) (c a)-Numerics.kk (s i+s i) 0/2)-(∑ a,∑ b,q a*q b*ke (t a+t b) (c a) (c b))/2≤∑ i,∑ j∈Finset.Iio i,1/‖x i-x j‖ := by
  have H:=kepsd (Sum.elim (fun _=>1) (fun a=> -q a)) (Sum.elim s t) (Sum.elim x c) (by rintro (i|i); /-> i : Fin N  ⊢ 0 < Sum.elim s t (Sum.inl i) -/ exacts [hs i,ht i])
  --> H : 0 ≤ ∑ i, ∑ j, Sum.elim (fun x => 1) (fun a => -q a) i * Sum.elim (fun x => 1) (fun a => -q a) j * ke (Sum.elim s t i + Sum.elim s t j) (Sum.elim x c i) (Sum.elim x c j)
  simp [Fintype.sum_sum_type,Finset.sum_add_distrib] at H
  --> H : 0 ≤ ∑ x_1, ∑ a₁, ke (s x_1 + s a₁) (x x_1) (x a₁) + -∑ x_1, ∑ x_2, q x_1 * ke (t x_1 + s x_2) (c x_1) (x x_2) + (∑ x, ∑ x_1, q x * q x_1 * ke (t x + t x_1) (c x) (c x_1) + -∑ x_1, ∑ x_2, q x_2 * ke (s x_1 + t x_2) (x x_1) (c x_2))
  have e:∑ a,∑ i,q a*ke (t a+s i) (c a) (x i)=∑ i,∑ a,q a*ke (s i+t a) (x i) (c a) := by
    rw [Finset.sum_comm]; congr! 3; /-> x✝¹ : Fin N;  a✝¹ : x✝¹ ∈ Finset.univ;  x✝ : Fin M;  a✝ : x✝ ∈ Finset.univ  ⊢ ke (t x✝ + s x✝¹) (c x✝) (x x✝¹) = ke (s x✝¹ + t x✝) (x x✝¹) (c x✝) -/ rw [kes,add_comm]
  have k:∑ i,∑ j,ke (s i+s j) (x i) (x j)≤∑ i,∑ j,((if j< i then 1/‖x i-x j‖ else 0)+(if i< j then 1/‖x j-x i‖ else 0)+if i=j then Numerics.kk (s i+s i) 0 else 0) := by
    gcongr with i _ j _
    --> i : Fin N;  a✝¹ : i ∈ Finset.univ;  j : Fin N;  a✝ : j ∈ Finset.univ
    --> ⊢ ke (s i + s j) (x i) (x j) ≤ … + …
    have p:=add_pos (hs i) (hs j)
    --> p : 0 < s i + s j
    rcases lt_trichotomy i j with h|rfl|h
    --> h : i < j
    · simpa [h,h.ne,h.not_gt,norm_sub_rev] using kele p (hx i j h.ne)
    --> p : 0 < s i + s i
    --> ⊢ ke (s i + s i) (x i) (x i) ≤ ((if i < i then 1 / ‖x i - x i‖ else 0) + if i < i then 1 / ‖x i - x i‖ else 0) + if i = i then Numerics.kk (s i + s i) 0 else 0
    · simp [kek p]
    --> h : j < i
    · simpa [h,h.ne',h.not_gt] using kele p (hx i j h.ne')
  simp only [Finset.sum_add_distrib] at k
  --> k : … ≤ ((∑ x_1, ∑ x_2, if x_2 < x_1 then 1 / ‖x x_1 - x x_2‖ else 0) + ∑ x_1, ∑ x_2, if x_1 < x_2 then 1 / ‖x x_2 - x x_1‖ else 0) + ∑ x, ∑ x_1, if x = x_1 then Numerics.kk (s x + s x) 0 else 0
  rw [Finset.sum_comm (f:=fun i j=>if i< j then 1/‖x j-x i‖ else 0)] at k
  --> k : … ≤ (… + ∑ y, ∑ x_1, if x_1 < y then 1 / ‖x y - x x_1‖ else 0) + …
  simp only [Finset.sum_ite_eq,Finset.mem_univ,if_true] at k
  --> k : … ≤ (… + ∑ x_1, ∑ x_2, if x_2 < x_1 then 1 / ‖x x_1 - x x_2‖ else 0) + ∑ x, Numerics.kk (s x + s x) 0
  simp only [←Finset.sum_filter,Finset.filter_gt_eq_Iio] at k
  --> k : … ≤ ∑ x_1, ∑ x_2 < x_1, 1 / ‖x x_1 - x x_2‖ + ∑ x_1, ∑ x_2 < x_1, 1 / ‖x x_1 - x x_2‖ + ∑ x, Numerics.kk (s x + s x) 0
  rw [Finset.sum_sub_distrib,←Finset.sum_div]; /-> ⊢ ∑ x_1, ∑ a, q a * ke (s x_1 + t a) (x x_1) (c a) - (∑ i, Numerics.kk (s i + s i) 0) / 2 - … ≤ ∑ i, ∑ j < i, 1 / ‖x i - x j‖ -/ linarith
lemma ga2 {s:ℝ} (h:0< s): HI volume (fun x=>‖x‖^2*ga s 0 x) (3*s/2) := by
  suffices e:∫ x,‖x‖^2*ga s 0 x=3*s/2 from ⟨.of_integral_ne_zero (by rw [e]; positivity),e⟩
  have g (n:ℕ):=integral_rpow_mul_exp_neg_mul_rpow (p:=2) (q:=n) two_pos (by linarith [n.cast_nonneg (α:=ℝ)]) (inv_pos.2 h)
  --> g : ∀ (n : ℕ), ∫ (x : ℝ) in Ioi 0, x ^ ↑n * rexp (-s⁻¹ * x ^ 2) = s⁻¹ ^ (-(↑n + 1) / 2) * (1 / 2) * Gamma ((↑n + 1) / 2)
  simp only [rpow_natCast,rpow_two] at g
  --> g : ∀ (n : ℕ), ∫ (x : ℝ) in Ioi 0, x ^ n * rexp (-s⁻¹ * x ^ 2) = …
  rw [←mul_one (3*s/2),←ga1 h 0]
  --> ⊢ ∫ (x : Space), ‖x‖ ^ 2 * ga s 0 x = 3 * s / 2 * ∫ (x : Space), ga s 0 x
  simp only [ga,zero_sub,norm_neg,←mul_div_assoc,integral_div,show ∀ t:ℝ,-t/s= -s⁻¹*t from fun t=>by ring]
  --> ⊢ (∫ (a : Space), ‖a‖ ^ 2 * rexp (-s⁻¹ * ‖a‖ ^ 2)) / √(π * s) ^ 3 = (3 * s / 2 * ∫ (a : Space), rexp (-s⁻¹ * ‖a‖ ^ 2)) / √(π * s) ^ 3
  rw [integral_fun_norm_addHaar volume (fun r=>r^2*exp (-s⁻¹*r^2)),integral_fun_norm_addHaar volume (fun r=>exp (-s⁻¹*r^2))]
  --> ⊢ (Module.finrank ℝ Space • volume.real (Metric.ball 0 1) • ∫ (y : ℝ) in Ioi 0, y ^ (Module.finrank ℝ Space - 1) • (y ^ 2 * rexp (-s⁻¹ * y ^ 2))) / √(π * s) ^ 3 = (3 * s / 2 * Module.finrank ℝ Space • volume.real (Metric.ball 0 1) • ∫ (y : ℝ) in Ioi 0, y ^ (Module.finrank ℝ Space - 1) • rexp (-s⁻¹ * y ^ 2)) / √(π * s) ^ 3
  simp only [smul_eq_mul,←mul_assoc,←pow_add,g,finrank_euclideanSpace_fin]
  --> ⊢ 3 • (volume.real (Metric.ball 0 1) * s⁻¹ ^ (-(↑(3 - 1 + 2) + 1) / 2) * (1 / 2) * Gamma ((↑(3 - 1 + 2) + 1) / 2)) / √(π * s) ^ 3 = 3 * s / 2 * 3 • (volume.real (Metric.ball 0 1) * s⁻¹ ^ (-(↑(3 - 1) + 1) / 2) * (1 / 2) * Gamma ((↑(3 - 1) + 1) / 2)) / √(π * s) ^ 3
  rw [show ((((3-1+2:ℕ):ℝ)+1)/2)=3/2+1 by norm_num,Gamma_add_one (by norm_num),show (-(((3-1+2:ℕ):ℝ)+1)/2)= -(3/2)-1 by norm_num,rpow_sub_one (by positivity)]
  --> ⊢ 3 • (volume.real (Metric.ball 0 1) * (s⁻¹ ^ (-(3 / 2)) / s⁻¹) * (1 / 2) * (3 / 2 * Gamma (3 / 2))) / √(π * s) ^ 3 = …
  norm_num; /-> ⊢ 3 * (volume.real (Metric.ball 0 1) * (s⁻¹ ^ (-(3 / 2)) * s) * (1 / 2) * (3 / 2 * Gamma (3 / 2))) / √(π * s) ^ 3 = 3 * s / 2 * (3 * (volume.real (Metric.ball 0 1) * s⁻¹ ^ (-(3 / 2)) * (1 / 2) * Gamma (3 / 2))) / √(π * s) ^ 3 -/ ring
lemma gaQ {s:ℝ} (h:0< s) (p c d:Space): HI volume (fun x=>(∑ k,(x k-c k)*(x k-d k))*ga s p x) (3*s/2+∑ k,(p k-c k)*(p k-d k)) := by
  have o (k): HI volume (fun x:Space=>x k*ga s 0 x) 0 := by
    constructor
    --> ⊢ Integrable (fun x => x.ofLp k * ga s 0 x) volume
    · refine ((ga2 h).1.add (gai h 0)).mono' (Continuous.aestronglyMeasurable (by unfold ga; fun_prop)) (.of_forall fun x=>?_)
      --> x : Space  ⊢ ‖x.ofLp k * ga s 0 x‖ ≤ ((fun x => ‖x‖ ^ 2 * ga s 0 x) + ga s 0) x
      rw [norm_mul,norm_of_nonneg (ga0 ..),Pi.add_apply,←add_one_mul]
      --> ⊢ ‖x.ofLp k‖ * ga s 0 x ≤ (‖x‖ ^ 2 + 1) * ga s 0 x
      exact mul_le_mul_of_nonneg_right (by nlinarith [PiLp.norm_apply_le x k,sq_nonneg (‖x‖-1),norm_nonneg x]) (ga0 ..)
    --> ⊢ ∫ (x : Space), (fun x => x.ofLp k * ga s 0 x) x = 0
    · have:=integral_neg_eq_self (fun x:Space=>x k*ga s 0 x) volume
      --> this : ∫ (x : Space), (-x).ofLp k * ga s 0 (-x) = ∫ (x : Space), x.ofLp k * ga s 0 x
      simp [show ∀x,ga s 0 (-x)=ga s 0 x by simp [ga],integral_neg] at this
      --> this : -∫ (a : Space), a.ofLp k * ga s 0 a = ∫ (x : Space), x.ofLp k * ga s 0 x
      beta_reduce; /-> ⊢ ∫ (x : Space), x.ofLp k * ga s 0 x = 0 -/ linarith
  have H:=((ga2 h).add (HI.mul ⟨gai h 0,ga1 h 0⟩ (∑ k,(p k-c k)*(p k-d k)))).add (HI.all fun k=>(o k).mul (2*p k-c k-d k))
  --> H : HI volume (fun x => ‖x‖ ^ 2 * ga s 0 x + (∑ k, (p.ofLp k - c.ofLp k) * (p.ofLp k - d.ofLp k)) * ga s 0 x + ∑ i, (2 * p.ofLp i - c.ofLp i - d.ofLp i) * (x.ofLp i * ga s 0 x)) (3 * s / 2 + (∑ k, (p.ofLp k - c.ofLp k) * (p.ofLp k - d.ofLp k)) * 1 + ∑ i, (2 * p.ofLp i - c.ofLp i - d.ofLp i) * 0)
  refine HI.cg ⟨H.1.comp_sub_right p,(integral_sub_right_eq_self _ p).trans H.2⟩ (fun x=>?_) (by simp)
  --> x : Space
  --> ⊢ ‖x - p‖ ^ 2 * ga s 0 (x - p) + (∑ k, …) * ga s 0 (x - p) + ∑ i, (2 * p.ofLp i - c.ofLp i - d.ofLp i) * ((x - p).ofLp i * ga s 0 (x - p)) = (∑ k, (x.ofLp k - c.ofLp k) * (x.ofLp k - d.ofLp k)) * ga s p x
  simp only [show ga s 0 (x-p)=ga s p x by simp [ga],nsq,Fin.sum_univ_three,PiLp.sub_apply]; ring
def dga (s:ℝ) (c:Space) (k:Fin 3) (x:Space):ℝ := -2/s*(x k-c k)*ga s c x
lemma gaT {s t:ℝ} (h:0< s) (k:0< t) (c d): HI volume (fun x=>∑ k,dga s c k x*dga t d k x/2) (ga (s+t) c d*(3/(s+t)-2*‖c-d‖^2/(s+t)^2)) := by
  refine ((gaQ (s:=s*t/(s+t)) (by positivity) ((t/(s+t))•c+(s/(s+t))•d) c d).mul (2/s/t*ga (s+t) c d)).cg (fun x=>?_) ?_
  --> x : Space
  --> ⊢ 2 / s / t * ga (s + t) c d * ((∑ k, (x.ofLp k - c.ofLp k) * (x.ofLp k - d.ofLp k)) * ga (s * t / (s + t)) ((t / (s + t)) • c + (s / (s + t)) • d) x) = ∑ k, dga s c k x * dga t d k x / 2
  · simp only [Finset.sum_mul,Finset.mul_sum,dga]; congr! 1 with i
    --> i : Fin 3;  a✝ : i ∈ Finset.univ
    --> ⊢ 2 / s / t * ga (s + t) c d * ((x.ofLp i - c.ofLp i) * (x.ofLp i - d.ofLp i) * …) = -2 / s * (x.ofLp i - c.ofLp i) * ga s c x * (-2 / t * (x.ofLp i - d.ofLp i) * ga t d x) / 2
    linear_combination -(2/s/t*(x i-c i)*(x i-d i))*gam h k c d x
  --> ⊢ 2 / s / t * ga (s + t) c d * (3 * (s * t / (s + t)) / 2 + ∑ k, (((t / (s + t)) • c + (s / (s + t)) • d).ofLp k - c.ofLp k) * (((t / (s + t)) • c + (s / (s + t)) • d).ofLp k - d.ofLp k)) = ga (s + t) c d * …
  · simp only [nsq,Fin.sum_univ_three]; simp; field_simp; ring
lemma gaD (s c k) (x:Space): HasDerivAt (fun t:ℝ=>ga s c (x+t•EuclideanSpace.single k 1)) (dga s c k x) 0 := by
  have e (t:ℝ):‖c-(x+t•EuclideanSpace.single k 1)‖^2=‖c-x‖^2+t*(t+2*(x k-c k)) := by
    simp only [nsq]; /-> ⊢ (c - (x + t • EuclideanSpace.single k 1)).ofLp 0 ^ 2 + (c - (x + t • EuclideanSpace.single k 1)).ofLp 1 ^ 2 + (c - (x + t • EuclideanSpace.single k 1)).ofLp 2 ^ 2 = (c - x).ofLp 0 ^ 2 + (c - x).ofLp 1 ^ 2 + (c - x).ofLp 2 ^ 2 + t * (t + 2 * (x.ofLp k - c.ofLp k)) -/ fin_cases k <;> simp <;> ring
  simp only [ga,e,dga]
  --> ⊢ HasDerivAt (fun t => rexp (-(‖c - x‖ ^ 2 + t * (t + 2 * (x.ofLp k - c.ofLp k))) / s) / √(π * s) ^ 3) (-2 / s * (x.ofLp k - c.ofLp k) * (rexp (-‖c - x‖ ^ 2 / s) / √(π * s) ^ 3)) 0
  have i:=hasDerivAt_id' (0:ℝ)
  --> i : HasDerivAt (fun x => x) 1 0
  exact ((((i.mul (i.add_const _)).const_add _).neg.div_const s).exp.div_const _).congr_deriv (by simp; /-> ⊢ rexp (-‖c - x‖ ^ 2 / s) * (-(2 * (x.ofLp k - c.ofLp k)) / s) / √(π * s) ^ 3 = -2 / s * (x.ofLp k - c.ofLp k) * … -/ ring)
end
noncomputable section
open MeasureTheory Real Set
abbrev Sp := Metric.sphere (0:Space) 1
abbrev sm : Measure Sp := (volume:Measure Space).toSphere
lemma spn (w:Sp): ‖w.1‖=1 := by simp
lemma sp1 (w:Sp): w.1 0^2+w.1 1^2+w.1 2^2=1 := by rw [←nsq]; simp
lemma spr (w:Sp) {r:ℝ} (h:0< r): ‖r•w.1‖=r := by simp [norm_smul,h.le]
lemma sH (f:Sp→ℝ) (h:Continuous f:=by fun_prop): HI sm f (∫ w,f w ∂sm) := .of (h.integrable_of_hasCompactSupport (.of_compactSpace _))
lemma polar {f:Space→ℝ} (h:Integrable f): HI (volume.restrict (Ioi 0)) (fun r:ℝ=>r^2*∫ w,f (r•w.1) ∂sm) (∫ x,f x) := by
  have m:=(volume:Measure Space).measurePreserving_homeomorphUnitSphereProd
  --> m : MeasurePreserving (⇑(homeomorphUnitSphereProd Space)) (Measure.comap Subtype.val volume) (volume.toSphere.prod (Measure.volumeIoiPow (Module.finrank ℝ Space - 1)))
  rw [finrank_euclideanSpace_fin] at m
  --> m : MeasurePreserving (⇑(homeomorphUnitSphereProd Space)) (Measure.comap Subtype.val volume) (volume.toSphere.prod (Measure.volumeIoiPow (3 - 1)))
  let g:Sp×Ioi (0:ℝ)→ℝ:=fun p=>f (p.2.1•p.1.1)
  have e (x):g (homeomorphUnitSphereProd Space x)=f x.1 := by
    have:x.1≠0:=x.2
    simp [g,smul_smul,this]
  have z:MeasurableSet ({0}ᶜ:Set Space):=by simp
  have i:=(m.integrable_comp_emb (g:=g) (Homeomorph.measurableEmbedding _)).1 (by
    --> ⊢ Integrable (g ∘ ⇑(homeomorphUnitSphereProd Space)) (Measure.comap Subtype.val volume)
    simp only [Function.comp_def,e]; /-> ⊢ Integrable (fun x => f ↑x) (Measure.comap Subtype.val volume) -/ exact (integrableOn_iff_comap_subtypeVal z).1 h.integrableOn)
  --> i : Integrable g (volume.toSphere.prod (Measure.volumeIoiPow (3 - 1)))
  have v:=m.integral_comp (Homeomorph.measurableEmbedding _) g
  --> v : ∫ (x : ↑{0}ᶜ), g ((homeomorphUnitSphereProd Space) x) ∂Measure.comap Subtype.val volume = ∫ (y : ↑(Metric.sphere 0 1) × ↑(Ioi 0)), g y ∂volume.toSphere.prod (Measure.volumeIoiPow (3 - 1))
  simp only [e] at v
  --> v : ∫ (x : ↑{0}ᶜ), f ↑x ∂Measure.comap Subtype.val volume = …
  rw [integral_subtype_comap z,restrict_compl_singleton,integral_prod_symm _ i] at v
  --> v : ∫ (x : Space), f x ∂volume = ∫ (y : ↑(Ioi 0)), ∫ (x : ↑Sp), g (x, y) ∂volume.toSphere ∂Measure.volumeIoiPow (3 - 1)
  have j:=i.integral_prod_right
  --> j : Integrable (fun y => ∫ (x : ↑Sp), g (x, y) ∂volume.toSphere) (Measure.volumeIoiPow (3 - 1))
  simp only [Measure.volumeIoiPow,ENNReal.ofReal] at v j
  --> v : ∫ (x : Space), f x ∂volume = ∫ (y : ↑(Ioi 0)), … ∂(Measure.comap Subtype.val volume).withDensity fun r => ↑(↑r ^ (3 - 1)).toNNReal
  --> j : Integrable … ((Measure.comap Subtype.val volume).withDensity fun r => ↑(↑r ^ (3 - 1)).toNNReal)
  rw [integral_withDensity_eq_integral_smul (by fun_prop)] at v
  --> v : ∫ (x : Space), f x ∂volume = ∫ (x : ↑(Ioi 0)), (↑x ^ (3 - 1)).toNNReal • ∫ (x_1 : ↑Sp), g (x_1, x) ∂volume.toSphere ∂Measure.comap Subtype.val volume
  rw [integrable_withDensity_iff_integrable_smul (by fun_prop)] at j
  --> j : Integrable (fun x => (↑x ^ (3 - 1)).toNNReal • ∫ (x_1 : ↑Sp), g (x_1, x) ∂volume.toSphere) (Measure.comap Subtype.val volume)
  simp only [NNReal.smul_def,show 3-1=2 from rfl,Real.coe_toNNReal _ (sq_nonneg _),smul_eq_mul,g] at v j
  --> v : ∫ (x : Space), f x ∂volume = ∫ (x : ↑(Ioi 0)), ↑x ^ 2 * ∫ (x_1 : ↑Sp), f (↑x • ↑x_1) ∂volume.toSphere ∂Measure.comap Subtype.val volume
  --> j : Integrable (fun x => ↑x ^ 2 * ∫ (x_1 : ↑Sp), f (↑x • ↑x_1) ∂volume.toSphere) (Measure.comap Subtype.val volume)
  exact ⟨(integrableOn_iff_comap_subtypeVal measurableSet_Ioi).2 j,by rw [v,←integral_subtype_comap measurableSet_Ioi]⟩
lemma sinv (e:Space≃ₗᵢ[ℝ]Space) {f:Space→ℝ} (h:Continuous f): ∫ w,f (e w.1) ∂sm=∫ w,f w.1 ∂sm := …  -- left out, as it's proved elsewhere
lemma sder {f g:ℝ→Sp→ℝ} (a:∀t,Continuous (f t)) (b:Continuous fun p:ℝ×Sp=>g p.1 p.2) (d:∀t w,HasDerivAt (f · w) (g t w) t) (t): HasDerivAt (fun t=>∫ w,f t w ∂sm) (∫ w,g t w ∂sm) t := …  -- left out, as it's proved elsewhere
def ee (i:Fin 3):Space := EuclideanSpace.single i 1
def Dk (u:Space→ℝ) (i:Fin 3) (x:Space):ℝ := fderiv ℝ u x (ee i)
lemma Dkc {u} (h:ContDiff ℝ 1 u) (i): Continuous (Dk u i) := (h.continuous_fderiv one_ne_zero).clm_apply continuous_const
lemma rot {u} (h:ContDiff ℝ 1 u) (i j): HI sm (fun w=>w.1 i*Dk u j w-w.1 j*Dk u i w) 0 := by
  have c:=Dkc h; have c1:=h.continuous; have c2:=h.continuous_fderiv one_ne_zero
  --> c : ∀ (i : Fin 3), Continuous (Dk u i);  c1 : Continuous u;  c2 : Continuous (fderiv ℝ u)
  refine ⟨(sH _).1,?_⟩
  --> ⊢ ∫ (x : ↑Sp), (fun w => (↑w).ofLp i * Dk u j ↑w - (↑w).ofLp j * Dk u i ↑w) x ∂sm = 0
  by_cases n:i=j
  --> n : i = j
  · simp [n]
  --> n : ¬i = j
  let R (t:ℝ) (x:Space):Space:=x+((cos t-1)•(x i•ee i+x j•ee j)+sin t•(x i•ee j-x j•ee i))
  have e t:∫ w,u (R t w.1) ∂sm=∫ w,u w.1 ∂sm := by
    let L:Space→ₗᵢ[ℝ]Space:=⟨⟨⟨R t,fun x y=>by simp only [R,PiLp.add_apply]; module⟩,fun a x=>by simp only [R,PiLp.smul_apply,smul_eq_mul,RingHom.id_apply]; module⟩,fun x=>by
      --> x : Space  ⊢ ‖{ toFun := R t, map_add' := ⋯, map_smul' := ⋯ } x‖ = ‖x‖
      change ‖R t x‖=‖x‖
      rw [←sq_eq_sq₀ (norm_nonneg _) (norm_nonneg _),nsq,nsq]
      --> ⊢ (R t x).ofLp 0 ^ 2 + (R t x).ofLp 1 ^ 2 + (R t x).ofLp 2 ^ 2 = x.ofLp 0 ^ 2 + x.ofLp 1 ^ 2 + x.ofLp 2 ^ 2
      have:=sin_sq_add_cos_sq t
      --> this : sin t ^ 2 + cos t ^ 2 = 1
      simp only [R,ee]; clear R
      fin_cases i <;> fin_cases j <;> simp at n ⊢ <;> grind⟩
    exact sinv (L.toLinearIsometryEquiv rfl) c1
  have d:=sder (f:=fun t w=>u (R t w)) (g:=fun t w=>fderiv ℝ u (R t w) ((-sin t)•(w.1 i•ee i+w.1 j•ee j)+cos t•(w.1 i•ee j-w.1 j•ee i))) (by simp only [R]; fun_prop) (by simp only [R]; /-> ⊢ Continuous fun p => (fderiv ℝ u (↑p.2 + ((cos p.1 - 1) • ((↑p.2).ofLp i • ee i + (↑p.2).ofLp j • ee j) + sin p.1 • ((↑p.2).ofLp i • ee j - (↑p.2).ofLp j • ee i)))) (-sin p.1 • ((↑p.2).ofLp i • ee i + (↑p.2).ofLp j • ee j) + cos p.1 • ((↑p.2).ofLp i • ee j - (↑p.2).ofLp j • ee i)) -/ fun_prop)
    (fun t w=>(h.differentiable one_ne_zero _).hasFDerivAt.comp_hasDerivAt t (((((hasDerivAt_cos t).sub_const 1).smul_const _).add ((hasDerivAt_sin t).smul_const _)).const_add _)) 0
  --> d : HasDerivAt (fun t => ∫ (w : ↑Sp), u (R t ↑w) ∂sm) (∫ (w : ↑Sp), (fderiv ℝ u (R 0 ↑w)) (-sin 0 • ((↑w).ofLp i • ee i + (↑w).ofLp j • ee j) + cos 0 • ((↑w).ofLp i • ee j - (↑w).ofLp j • ee i)) ∂sm) 0
  simp only [e] at d
  --> d : HasDerivAt (fun t => ∫ (w : ↑Sp), u ↑w ∂sm) … 0
  simpa [R,Dk] using d.unique (hasDerivAt_const _ _)
def tD (u:Space→ℝ) (j:Fin 3) (w:Sp):ℝ := Dk u j w-w.1 j*∑ i,w.1 i*Dk u i w
lemma tDc {u} (h:ContDiff ℝ 1 u) (i): Continuous (tD u i) := by have:=Dkc h; unfold tD; fun_prop
lemma Dmul {u v} (h:ContDiff ℝ 1 u) (k:ContDiff ℝ 1 v) (i x): Dk (fun x=>u x*v x) i x=u x*Dk v i x+v x*Dk u i x := by
  unfold Dk; rw [fderiv_fun_mul (h.differentiable one_ne_zero _) (k.differentiable one_ne_zero _)]; simp
lemma xC (j): ContDiff ℝ 1 (fun x:Space=>x j) := by fun_prop
lemma Dx (j i x): Dk (fun x=>x j) i x=if j=i then 1 else 0 := …  -- left out, as it's much like another proof
lemma sibp {u} (h:ContDiff ℝ 1 u) (j): HI sm (fun w=>tD u j w-2*w.1 j*u w) 0 := by
  refine (HI.all fun i=>rot ((xC i).mul h) i j).cg (fun w=>?_) (by simp)
  --> w : ↑Sp
  --> ⊢ ∑ i, ((↑w).ofLp i * Dk (fun x => x.ofLp i * u x) j ↑w - (↑w).ofLp j * Dk (fun x => x.ofLp i * u x) i ↑w) = tD u j w - 2 * (↑w).ofLp j * u ↑w
  simp only [Dmul (xC _) h,Dx,tD,Fin.sum_univ_three]
  have:=sp1 w
  --> this : (↑w).ofLp 0 ^ 2 + (↑w).ofLp 1 ^ 2 + (↑w).ofLp 2 ^ 2 = 1  ⊢ (long)
  linear_combination (norm:=skip) Dk u j w*this
  fin_cases j <;> simp <;> ring
abbrev Po := MvPolynomial (Fin 3) ℝ
def ev (p:Po) (x:Space):ℝ := MvPolynomial.eval (fun i=>x i) p
section
open MvPolynomial
lemma evD (p:Po): ContDiff ℝ 1 (ev p) ∧ ∀i x,Dk (ev p) i x=ev (pderiv i p) x := by
  induction p using MvPolynomial.induction_on with
  --> a : ℝ
  --> ⊢ ContDiff ℝ 1 (ev (C a)) ∧ ∀ (i : Fin 3) (x : Space), Dk (ev (C a)) i x = ev ((pderiv i) (C a)) x
  | C a => unfold ev; /-> ⊢ (ContDiff ℝ 1 fun x => (eval fun i => x.ofLp i) (C a)) ∧ ∀ (i : Fin 3) (x : Space), Dk (fun x => (eval fun i => x.ofLp i) (C a)) i x = (eval fun i => x.ofLp i) ((pderiv i) (C a)) -/ simp [Dk,contDiff_const]
  | add p q a b =>
    --> p q : MvPolynomial (Fin 3) ℝ
    --> a : ContDiff ℝ 1 (ev p) ∧ ∀ (i : Fin 3) (x : Space), Dk (ev p) i x = ev ((pderiv i) p) x
    --> b : ContDiff ℝ 1 (ev q) ∧ ∀ (i : Fin 3) (x : Space), Dk (ev q) i x = ev ((pderiv i) q) x
    --> ⊢ ContDiff ℝ 1 (ev (p + q)) ∧ ∀ (i : Fin 3) (x : Space), Dk (ev (p + q)) i x = ev ((pderiv i) (p + q)) x
    rw [show ev (p+q)=ev p+ev q by ext; /-> x✝ : Space  ⊢ ev (p + q) x✝ = (ev p + ev q) x✝ -/ simp [ev]]
    --> ⊢ ContDiff ℝ 1 (ev p + ev q) ∧ ∀ (i : Fin 3) (x : Space), Dk (ev p + ev q) i x = ev ((pderiv i) (p + q)) x
    refine ⟨a.1.add b.1,fun i x=>?_⟩
    --> i : Fin 3;  x : Space
    rw [Dk,fderiv_add (a.1.differentiable one_ne_zero _) (b.1.differentiable one_ne_zero _)]
    --> ⊢ (fderiv ℝ (ev p) x + fderiv ℝ (ev q) x) (ee i) = ev ((pderiv i) (p + q)) x
    exact (congrArg₂ (·+·) (a.2 i x) (b.2 i x)).trans (by simp [ev])
  | mul_X p j a =>
    --> p : MvPolynomial (Fin 3) ℝ;  j : Fin 3
    --> a : ContDiff ℝ 1 (ev p) ∧ ∀ (i : Fin 3) (x : Space), Dk (ev p) i x = ev ((pderiv i) p) x
    --> ⊢ ContDiff ℝ 1 (ev (p * X j)) ∧ ∀ (i : Fin 3) (x : Space), Dk (ev (p * X j)) i x = ev ((pderiv i) (p * X j)) x
    rw [show ev (p*X j)=fun x=>ev p x*x j by ext; /-> x✝ : Space  ⊢ ev (p * X j) x✝ = ev p x✝ * x✝.ofLp j -/ simp [ev]]
    --> ⊢ (ContDiff ℝ 1 fun x => ev p x * x.ofLp j) ∧ ∀ (i : Fin 3) (x : Space), Dk (fun x => ev p x * x.ofLp j) i x = ev ((pderiv i) (p * X j)) x
    refine ⟨a.1.mul (xC j),fun i x=>?_⟩
    --> i : Fin 3;  x : Space
    rw [Dmul a.1 (xC j),a.2,Dx]; /-> ⊢ (ev p x * if j = i then 1 else 0) + x.ofLp j * ev ((pderiv i) p) x = ev ((pderiv i) (p * X j)) x -/ by_cases h:j=i <;> simp [ev,h]
@[fun_prop] lemma evc (p): Continuous (ev p) := (evD p).1.continuous
lemma eul {p:Po} {n} (h:p.IsHomogeneous n) (x:Space): ∑ i,x i*ev (pderiv i p) x=n*ev p x := by
  simpa [ev] using congrArg (ev · x) h.sum_X_mul_pderiv
def sA (f u:Space→ℝ):ℝ := ∫ w,∑ j,tD f j w*tD u j w ∂sm
def sB (f u:Space→ℝ):ℝ := ∫ w,f w.1*u w.1 ∂sm
lemma hA {f u} (h:ContDiff ℝ 1 f) (k:ContDiff ℝ 1 u): HI sm (fun w=>∑ j,tD f j w*tD u j w) (sA f u) := by
  have a:=tDc h; have b:=tDc k; /-> a : ∀ (i : Fin 3), Continuous (tD f i);  b : ∀ (i : Fin 3), Continuous (tD u i) -/ exact sH _
lemma hB {f u:Space→ℝ} (h:ContDiff ℝ 1 f) (k:ContDiff ℝ 1 u): HI sm (fun w=>f w.1*u w.1) (sB f u) := by
  have a:=h.continuous; have b:=k.continuous; /-> a : Continuous f;  b : Continuous u -/ exact sH _
lemma sAs (f u): sA f u=sA u f := by simp only [sA,mul_comm]
lemma sBs (f u): sB f u=sB u f := by simp only [sB,mul_comm]
def lap (p:Po):Po := ∑ i,pderiv i (pderiv i p)
lemma hom0 {p:Po} (h:p.IsHomogeneous 0): ∃a,p=C a := ⟨_,totalDegree_eq_zero_iff_eq_C.1 ((totalDegree_zero_iff_isHomogeneous _).2 h)⟩
lemma homA {p:Po} {n} (h:p.IsHomogeneous n) {u} (k:ContDiff ℝ 1 u): sA (ev p) u=n*(n+1)*sB (ev p) u-sB (ev (lap p)) u := by
  have H:=(((hB (evD p).1 k).mul (n*(n+1))).sub (hB (evD (lap p)).1 k)).add (HI.all fun j=>sibp ((evD (pderiv j p)).1.mul k) j)
  --> H : HI sm (fun x => ↑n * (↑n + 1) * (ev p ↑x * u ↑x) - ev (lap p) ↑x * u ↑x + ∑ i, (tD (fun x => ev ((pderiv i) p) x * u x) i x - 2 * (↑x).ofLp i * (ev ((pderiv i) p) ↑x * u ↑x))) (↑n * (↑n + 1) * sB (ev p) u - sB (ev (lap p)) u + ∑ i, 0)
  refine ((hA (evD p).1 k).eq H fun w=>?_).trans (by simp)
  --> w : ↑Sp
  --> ⊢ ∑ j, tD (ev p) j w * tD u j w = ↑n * (↑n + 1) * (ev p ↑w * u ↑w) - ev (lap p) ↑w * u ↑w + ∑ i, (tD (fun x => ev ((pderiv i) p) x * u x) i w - 2 * (↑w).ofLp i * (ev ((pderiv i) p) ↑w * u ↑w))
  have e:=eul h w
  --> e : ∑ i, (↑w).ofLp i * ev ((pderiv i) p) ↑w = ↑n * ev p ↑w
  have f j:∑ i,w.1 i*ev (pderiv i (pderiv j p)) w=(n-1)*ev (pderiv j p) w := by
    rw [eul h.pderiv]; cases n
    --> h : IsHomogeneous p 0
    --> H : HI sm (fun x => ↑0 * (↑0 + 1) * (ev p ↑x * u ↑x) - ev (lap p) ↑x * u ↑x + …) (↑0 * (↑0 + 1) * sB (ev p) u - sB (ev (lap p)) u + ∑ i, 0)
    --> e : ∑ i, (↑w).ofLp i * ev ((pderiv i) p) ↑w = ↑0 * ev p ↑w
    --> ⊢ ↑(0 - 1) * ev ((pderiv j) p) ↑w = (↑0 - 1) * ev ((pderiv j) p) ↑w
    · obtain ⟨a,rfl⟩:=hom0 h; simp [ev]
    --> h : IsHomogeneous p (n✝ + 1)
    --> H : HI sm (fun x => ↑(n✝ + 1) * (↑(n✝ + 1) + 1) * (ev p ↑x * u ↑x) - ev (lap p) ↑x * u ↑x + …) (↑(n✝ + 1) * (↑(n✝ + 1) + 1) * sB (ev p) u - sB (ev (lap p)) u + ∑ i, 0)
    --> e : ∑ i, (↑w).ofLp i * ev ((pderiv i) p) ↑w = ↑(n✝ + 1) * ev p ↑w
    --> ⊢ ↑(n✝ + 1 - 1) * ev ((pderiv j) p) ↑w = (↑(n✝ + 1) - 1) * ev ((pderiv j) p) ↑w
    · simp
  have l:ev (lap p) w=∑ i,ev (pderiv i (pderiv i p)) w := by simp [ev,lap]
  simp only [tD,Dmul (evD _).1 k,(evD _).2,e,l]
  simp only [Fin.sum_univ_three] at e f ⊢
  --> e : (↑w).ofLp 0 * ev ((pderiv 0) p) ↑w + (↑w).ofLp 1 * ev ((pderiv 1) p) ↑w + (↑w).ofLp 2 * ev ((pderiv 2) p) ↑w = ↑n * ev p ↑w
  --> f : ∀ (j : Fin 3), (↑w).ofLp 0 * ev ((pderiv 0) ((pderiv j) p)) ↑w + (↑w).ofLp 1 * ev ((pderiv 1) ((pderiv j) p)) ↑w + (↑w).ofLp 2 * ev ((pderiv 2) ((pderiv j) p)) ↑w = (↑n - 1) * ev ((pderiv j) p) ↑w
  --> ⊢ (long)
  linear_combination u w*(w.1 0*f 0+w.1 1*f 1+w.1 2*f 2)+(n+1)*u w*e+n*ev p w*(w.1 0*Dk u 0 w+w.1 1*Dk u 1 w+w.1 2*Dk u 2 w)*sp1 w
def LA {u:Space→ℝ} (k:ContDiff ℝ 1 u):Po→ₗ[ℝ]ℝ where
  toFun p:=sA (ev p) u
  map_add' p q:=(hA (evD _).1 k).eq ((hA (evD p).1 k).add (hA (evD q).1 k)) fun w=>by simp only [tD,(evD _).2]; simp [ev,Fin.sum_univ_three]; ring
  map_smul' a p:=(hA (evD _).1 k).eq ((hA (evD p).1 k).mul a) fun w=>by simp only [tD,(evD _).2]; simp [ev,Fin.sum_univ_three]; ring
def LB {u:Space→ℝ} (k:ContDiff ℝ 1 u):Po→ₗ[ℝ]ℝ where
  toFun p:=sB (ev p) u
  map_add' p q:=(hB (evD _).1 k).eq ((hB (evD p).1 k).add (hB (evD q).1 k)) fun w=>by simp [ev]; /-> ⊢ ((eval fun i => (↑w).ofLp i) p + (eval fun i => (↑w).ofLp i) q) * u ↑w = (eval fun i => (↑w).ofLp i) p * u ↑w + (eval fun i => (↑w).ofLp i) q * u ↑w -/ ring
  map_smul' a p:=(hB (evD _).1 k).eq ((hB (evD p).1 k).mul a) fun w=>by simp [ev]; /-> ⊢ a * (eval fun i => (↑w).ofLp i) p * u ↑w = a * ((eval fun i => (↑w).ofLp i) p * u ↑w) -/ ring
def Perp (u:Space→ℝ):Prop := HI sm (fun w=>u w) 0 ∧ ∀i,HI sm (fun w=>w.1 i*u w) 0
def Eig (n:ℕ):Submodule ℝ Po where
  carrier:={p|∀u (k:ContDiff ℝ 1 u),LA k p=n*(n+1)*LB k p ∧ (n<2→Perp u→LB k p=0)}
  zero_mem':=by simp
  add_mem' a b u k:=by have:=a u k; have:=b u k; simp only [map_add]; /-> this✝ : (LA k) a✝ = ↑n * (↑n + 1) * (LB k) a✝ ∧ (n < 2 → Perp u → (LB k) a✝ = 0);  this : (LA k) b✝ = ↑n * (↑n + 1) * (LB k) b✝ ∧ (n < 2 → Perp u → (LB k) b✝ = 0)  ⊢ (LA k) a✝ + (LA k) b✝ = ↑n * (↑n + 1) * ((LB k) a✝ + (LB k) b✝) ∧ (n < 2 → Perp u → (LB k) a✝ + (LB k) b✝ = 0) -/ grind
  smul_mem' c p a u k:=by have:=a u k; simp only [map_smul,smul_eq_mul]; /-> this : (LA k) p = ↑n * (↑n + 1) * (LB k) p ∧ (n < 2 → Perp u → (LB k) p = 0)  ⊢ c * (LA k) p = ↑n * (↑n + 1) * (c * (LB k) p) ∧ (n < 2 → Perp u → c * (LB k) p = 0) -/ grind
def Dec (n:ℕ) (p:Po):Prop := ∃e:ℕ→Po,(∀i,e i∈Eig i) ∧ ∀u (k:ContDiff ℝ 1 u),LB k p=∑ i∈Finset.range n,LB k (e i)
lemma homDec (n:ℕ): ∀p:Po,p.IsHomogeneous n→Dec (n+1) p := by
  induction n using Nat.strong_induction_on with | _ n ih=>
  --> ih : ∀ m < n, ∀ (p : Po), IsHomogeneous p m → Dec (m + 1) p
  intro p h
  --> p : Po;  h : IsHomogeneous p n
  by_cases l:n<2
  --> l : n < 2
  · have c j:∃a,pderiv j p=C a:=hom0 (by simpa [show n-1=0 by omega] using h.pderiv (i:=j))
    choose a c using c
    --> a : Fin 3 → ℝ;  c : ∀ (j : Fin 3), (pderiv j) p = C (a j)
    have m:p∈Eig n:=fun u k=>⟨(homA h k).trans (by simp [lap,c,LB,sB,ev]),fun _ P=>by
      --> u : Space → ℝ;  k : ContDiff ℝ 1 u;  P : Perp u  ⊢ (LB k) p = 0
      interval_cases n
      --> ih : ∀ m < 0, ∀ (p : Po), IsHomogeneous p m → Dec (m + 1) p;  h : IsHomogeneous p 0;  l x✝ : 0 < 2
      · obtain ⟨b,rfl⟩:=hom0 h
        --> b : ℝ;  c : ∀ (j : Fin 3), (pderiv j) (C b) = C (a j);  h : (C b).IsHomogeneous 0  ⊢ (LB k) (C b) = 0
        exact ((hB (evD _).1 k).eq (P.1.mul b) (by simp [ev])).trans (by simp)
      --> ih : ∀ m < 1, ∀ (p : Po), IsHomogeneous p m → Dec (m + 1) p;  h : IsHomogeneous p 1;  l x✝ : 1 < 2
      · refine ((hB (evD _).1 k).eq (HI.all fun i=>(P.2 i).mul (a i)) fun w=>?_).trans (by simp)
        --> w : ↑Sp  ⊢ ev p ↑w * u ↑w = ∑ i, a i * ((↑w).ofLp i * u ↑w)
        have:=eul h w; simp [c,ev,Fin.sum_univ_three] at this ⊢; rw [←this]; /-> this : (↑w).ofLp 0 * a 0 + (↑w).ofLp 1 * a 1 + (↑w).ofLp 2 * a 2 = (eval fun i => (↑w).ofLp i) p  ⊢ ((↑w).ofLp 0 * a 0 + (↑w).ofLp 1 * a 1 + (↑w).ofLp 2 * a 2) * u ↑w = a 0 * ((↑w).ofLp 0 * u ↑w) + a 1 * ((↑w).ofLp 1 * u ↑w) + a 2 * ((↑w).ofLp 2 * u ↑w) -/ ring⟩
    exact ⟨fun i=>if i=n then p else 0,fun i=>by by_cases e:i=n <;> simp [e,m],fun u k=>by simp [apply_ite]⟩
  --> l : ¬n < 2
  obtain ⟨m,rfl⟩:∃m,n=m+2:=⟨n-2,by omega⟩
  --> ⊢ Dec (m + 2 + 1) p
  obtain ⟨e,a,b⟩:=ih m (by omega) (lap p) (IsHomogeneous.sum _ _ _ fun i _=>h.pderiv.pderiv)
  --> e : ℕ → Po;  a : ∀ (i : ℕ), e i ∈ Eig i
  --> b : ∀ (u : Space → ℝ) (k : ContDiff ℝ 1 u), (LB k) (lap p) = ∑ i ∈ Finset.range (m + 1), (LB k) (e i)
  let f (i:ℕ):Po:=(((m+2)*(m+3)-i*(i+1):ℝ)⁻¹)•e i
  have F i:f i∈Eig i:=Submodule.smul_mem _ _ (a i)
  have M:p-∑ i∈Finset.range (m+1),f i∈Eig (m+2):=fun u k=>⟨by
    --> u : Space → ℝ;  k : ContDiff ℝ 1 u
    --> ⊢ (LA k) (p - ∑ i ∈ Finset.range (m + 1), f i) = ↑(m + 2) * (↑(m + 2) + 1) * (LB k) (p - ∑ i ∈ Finset.range (m + 1), f i)
    have H:LA k p=_*LB k p-LB k (lap p):=homA h k
    --> H : (LA k) p = ↑(m + 2) * (↑(m + 2) + 1) * (LB k) p - (LB k) (lap p)
    simp only [map_sub,map_sum]
    --> ⊢ (LA k) p - ∑ x ∈ Finset.range (m + 1), (LA k) (f x) = ↑(m + 2) * (↑(m + 2) + 1) * ((LB k) p - ∑ x ∈ Finset.range (m + 1), (LB k) (f x))
    rw [H,b,mul_sub,Finset.mul_sum,sub_sub,←Finset.sum_add_distrib]
    --> ⊢ ↑(m + 2) * (↑(m + 2) + 1) * (LB k) p - ∑ x ∈ Finset.range (m + 1), ((LB k) (e x) + (LA k) (f x)) = ↑(m + 2) * (↑(m + 2) + 1) * (LB k) p - ∑ i ∈ Finset.range (m + 1), ↑(m + 2) * (↑(m + 2) + 1) * (LB k) (f i)
    congr 1; refine Finset.sum_congr rfl fun i hi=>?_
    --> i : ℕ;  hi : i ∈ Finset.range (m + 1)
    --> ⊢ (LB k) (e i) + (LA k) (f i) = ↑(m + 2) * (↑(m + 2) + 1) * (LB k) (f i)
    have:(i:ℝ)< m+1:=by exact_mod_cast Finset.mem_range.1 hi
    have z:((m+2)*(m+3)-i*(i+1):ℝ)≠0:=by apply ne_of_gt; /-> ⊢ 0 < (↑m + 2) * (↑m + 3) - ↑i * (↑i + 1) -/ nlinarith [i.cast_nonneg (α:=ℝ)]
    simp only [f,map_smul,(a i u k).1,smul_eq_mul]; push_cast; field_simp; ring,fun x=>(l x).elim⟩
  refine ⟨fun i=>(if i=m+2 then p-∑ i∈Finset.range (m+1),f i else 0)+if i∈Finset.range (m+1) then f i else 0,fun i=>add_mem ?_ ?_,fun u k=>?_⟩
  --> i : ℕ  ⊢ (if i = m + 2 then p - ∑ i ∈ Finset.range (m + 1), f i else 0) ∈ Eig i
  · split_ifs with e; /-> a : ∀ (i : ℕ), e✝ i ∈ Eig i;  b : ∀ (u : Space → ℝ) (k : ContDiff ℝ 1 u), (LB k) (lap p) = ∑ i ∈ Finset.range (m + 1), (LB k) (e✝ i);  e : i = m + 2  ⊢ p - ∑ i ∈ Finset.range (m + 1), f i ∈ Eig i -/ exacts [e ▸ M,zero_mem _]
  --> i : ℕ  ⊢ (if i ∈ Finset.range (m + 1) then f i else 0) ∈ Eig i
  · split_ifs; /-> h✝ : i ∈ Finset.range (m + 1)  ⊢ f i ∈ Eig i -/ exacts [F i,zero_mem _]
  --> u : Space → ℝ;  k : ContDiff ℝ 1 u
  --> ⊢ (LB k) p = ∑ i ∈ Finset.range (m + 2 + 1), (LB k) ((fun i => (if i = m + 2 then p - ∑ i ∈ Finset.range (m + 1), f i else 0) + if i ∈ Finset.range (m + 1) then f i else 0) i)
  · rw [←map_sum,Finset.sum_add_distrib,Finset.sum_ite_mem,Finset.inter_eq_right.2 (Finset.range_mono (by omega))]; /-> ⊢ (LB k) p = (LB k) ((∑ x ∈ Finset.range (m + 2 + 1), if x = m + 2 then p - ∑ i ∈ Finset.range (m + 1), f i else 0) + ∑ i ∈ Finset.range (m + 1), f i) -/ simp
lemma polyP {u} (k:ContDiff ℝ 1 u) (P:Perp u) (p:Po): 12*sB (ev p) u-6*sB (ev p) (ev p)≤ sA u u := by
  choose e a b using fun n=>homDec n _ (homogeneousComponent_isHomogeneous n p)
  --> e : ℕ → ℕ → Po;  a : ∀ (n i : ℕ), e n i ∈ Eig i
  --> b : ∀ (n : ℕ) (u : Space → ℝ) (k : ContDiff ℝ 1 u), (LB k) ((homogeneousComponent n) p) = ∑ i ∈ Finset.range (n + 1), (LB k) (e n i)
  have m:∑ n∈Finset.range (p.totalDegree+1),∑ i∈Finset.range (n+1),e n i∈⨆ i,Eig i:=sum_mem fun n _=>sum_mem fun i _=>Submodule.mem_iSup_of_mem i (a n i)
  obtain ⟨f,F,E⟩:=(Submodule.mem_iSup_iff_exists_finsupp _ _).1 m
  --> f : ℕ →₀ Po;  F : ∀ (i : ℕ), f i ∈ Eig i
  --> E : (f.sum fun _i xi => xi) = ∑ n ∈ Finset.range (totalDegree p + 1), ∑ i ∈ Finset.range (n + 1), e n i
  have D u (k:ContDiff ℝ 1 u):sB (ev p) u=∑ i∈f.support,sB (ev (f i)) u := by
    have:=congrArg (LB k) E
    --> this : (LB k) (f.sum fun _i xi => xi) = (LB k) (∑ n ∈ Finset.range (totalDegree p + 1), ∑ i ∈ Finset.range (n + 1), e n i)
    simp only [Finsupp.sum,map_sum,←b] at this
    --> this : ∑ x ∈ f.support, (LB k) (f x) = ∑ x ∈ Finset.range (totalDegree p + 1), (LB k) ((homogeneousComponent x) p)
    conv_rhs at this=>rw [←map_sum,sum_homogeneousComponent]
    --> this : ∑ x ∈ f.support, (LB k) (f x) = (LB k) p
    exact this.symm
  have A (i:ℕ) u (k:ContDiff ℝ 1 u):sA (ev (f i)) u=i*(i+1)*sB (ev (f i)) u:=(F i u k).1
  have O (i j:ℕ) (n:j≠i):sB (ev (f j)) (ev (f i))=0 := by
    have x:=A i _ (evD (f j)).1
    --> x : sA (ev (f i)) (ev (f j)) = ↑i * (↑i + 1) * sB (ev (f i)) (ev (f j))
    rw [sAs,sBs,A j _ (evD _).1] at x
    --> x : ↑j * (↑j + 1) * sB (ev (f j)) (ev (f i)) = ↑i * (↑i + 1) * sB (ev (f j)) (ev (f i))
    have z:((j:ℝ)-i)*(i+j+1)≠0:=mul_ne_zero (sub_ne_zero.2 (by exact_mod_cast n)) (by positivity)
    apply mul_left_cancel₀ z; /-> ⊢ (↑j - ↑i) * (↑i + ↑j + 1) * sB (ev (f j)) (ev (f i)) = (↑j - ↑i) * (↑i + ↑j + 1) * 0 -/ linarith
  let c (i:ℕ):ℝ:=if i<2 then 0 else 6/(i*(i+1))
  let q:Po:=∑ i∈f.support,c i•f i
  have Q u (k:ContDiff ℝ 1 u):sA (ev q) u=∑ i∈f.support,c i*(i*(i+1)*sB (ev (f i)) u) := by
    change LA k q=_
    --> ⊢ (LA k) q = ∑ i ∈ f.support, c i * (↑i * (↑i + 1) * sB (ev (f i)) u)
    simp only [q,map_sum,map_smul,←A _ u k]; /-> ⊢ ∑ x ∈ f.support, c x • (LA k) (f x) = ∑ x ∈ f.support, c x * sA (ev (f x)) u -/ rfl
  have H:=(((hA (evD q).1 k).mul 2).sub (hA (evD q).1 (evD q).1)).le (hA k k) fun w=>by
    --> w : ↑Sp
    --> ⊢ 2 * ∑ j, tD (ev q) j w * tD u j w - ∑ j, tD (ev q) j w * tD (ev q) j w ≤ ∑ j, tD u j w * tD u j w
    rw [Finset.mul_sum,←Finset.sum_sub_distrib]; /-> ⊢ ∑ x, (2 * (tD (ev q) x w * tD u x w) - tD (ev q) x w * tD (ev q) x w) ≤ ∑ j, tD u j w * tD u j w -/ exact Finset.sum_le_sum fun j _=>by nlinarith [sq_nonneg (tD u j w-tD (ev q) j w)]
  --> H : 2 * sA (ev q) u - sA (ev q) (ev q) ≤ sA u u
  refine le_trans ?_ H
  --> ⊢ 12 * sB (ev p) u - 6 * sB (ev p) (ev p) ≤ 2 * sA (ev q) u - sA (ev q) (ev q)
  rw [D u k,D _ (evD p).1,Q u k,Q _ (evD q).1]
  --> ⊢ 12 * ∑ i ∈ f.support, sB (ev (f i)) u - 6 * ∑ i ∈ f.support, sB (ev (f i)) (ev p) ≤ 2 * ∑ i ∈ f.support, c i * (↑i * (↑i + 1) * sB (ev (f i)) u) - ∑ i ∈ f.support, c i * (↑i * (↑i + 1) * sB (ev (f i)) (ev q))
  simp only [Finset.mul_sum,←Finset.sum_sub_distrib]
  --> ⊢ ∑ x ∈ f.support, (12 * sB (ev (f x)) u - 6 * sB (ev (f x)) (ev p)) ≤ ∑ x ∈ f.support, (2 * (c x * (↑x * (↑x + 1) * sB (ev (f x)) u)) - c x * (↑x * (↑x + 1) * sB (ev (f x)) (ev q)))
  refine Finset.sum_le_sum fun i hi=>?_
  --> i : ℕ;  hi : i ∈ f.support
  --> ⊢ 12 * sB (ev (f i)) u - 6 * sB (ev (f i)) (ev p) ≤ 2 * (c i * (↑i * (↑i + 1) * sB (ev (f i)) u)) - c i * (↑i * (↑i + 1) * sB (ev (f i)) (ev q))
  rw [←A i _ (evD q).1,sAs,Q _ (evD _).1,sBs _ (ev p),D _ (evD _).1,Finset.sum_eq_single_of_mem i hi (fun j _ n=>O i j n),Finset.sum_eq_single_of_mem i hi (fun j _ n=>by simp [O i j n])]
  --> ⊢ 12 * sB (ev (f i)) u - 6 * sB (ev (f i)) (ev (f i)) ≤ … - c i * (c i * (↑i * (↑i + 1) * sB (ev (f i)) (ev (f i))))
  have z:0≤ sB (ev (f i)) (ev (f i)):=integral_nonneg fun _=>mul_self_nonneg _
  by_cases l:i<2
  --> l : i < 2
  · have:sB (ev (f i)) u=0:=(F i u k).2 l P
    simp only [c,if_pos l,this]; /-> ⊢ 12 * 0 - 6 * sB (ev (f i)) (ev (f i)) ≤ 2 * (0 * (↑i * (↑i + 1) * 0)) - 0 * (0 * …) -/ linarith
  --> l : ¬i < 2
  have t:(2:ℝ)≤ i:=by exact_mod_cast not_lt.1 l
  have x:c i*(i*(i+1))=6:=by simp only [c,if_neg l]; /-> ⊢ 6 / (↑i * (↑i + 1)) * (↑i * (↑i + 1)) = 6 -/ field_simp
  have y:c i≤1:=by simp only [c,if_neg l]; rw [div_le_one (by positivity)]; /-> ⊢ 6 ≤ ↑i * (↑i + 1) -/ nlinarith
  simp only [←mul_assoc (c i) (i*(i+1)),x]; /-> ⊢ … ≤ 2 * (6 * sB (ev (f i)) u) - c i * (6 * sB (ev (f i)) (ev (f i))) -/ nlinarith
lemma poinc {u} (k:ContDiff ℝ 1 u) (P:Perp u): 6*sB u u≤ sA u u := by
  let φ:Po→ₐ[ℝ]C(Sp,ℝ):=aeval fun i=>⟨fun w=>w.1 i,by fun_prop⟩
  have e p (w:Sp):φ p w=ev p w := by
    induction p using MvPolynomial.induction_on <;> simp_all [φ,ev]
  have s:φ.range.SeparatesPoints:=fun x y n=>by
    --> x y : ↑Sp;  n : x ≠ y  ⊢ ∃ f ∈ (fun f => ⇑f) '' ↑φ.range, f x ≠ f y
    obtain ⟨i,h⟩:∃i,x.1 i≠y.1 i:=by contrapose! n; ext i; /-> n : ∀ (i : Fin 3), (↑x).ofLp i = (↑y).ofLp i;  i : Fin 3  ⊢ (↑x).ofLp i = (↑y).ofLp i -/ exact n i
    exact ⟨_,⟨φ (X i),⟨_,rfl⟩,rfl⟩,by simpa [e,ev] using h⟩
  refine le_of_forall_pos_le_add fun ε h=>?_
  --> ε : ℝ;  h : 0 < ε  ⊢ 6 * sB u u ≤ sA u u + ε
  obtain ⟨d,d0,d1⟩:=exists_pos_mul_lt h (6*sm.real univ)
  --> d : ℝ;  d0 : 0 < d;  d1 : 6 * sm.real univ * d < ε
  obtain ⟨⟨_,p,rfl⟩,g⟩:=ContinuousMap.exists_mem_subalgebra_near_continuous_of_separatesPoints _ s (fun w=>u w.1) (k.continuous.comp continuous_subtype_val) _ (sqrt_pos.2 d0)
  --> p : Po;  g : ∀ (x : ↑Sp), ‖↑⟨φ.toRingHom p, ⋯⟩ x - u ↑x‖ < √d
  have H:=(((hB k k).sub ((hB (evD p).1 k).mul 2)).add (hB (evD p).1 (evD p).1)).le (sH fun _=>d) fun w=>by
    --> w : ↑Sp  ⊢ u ↑w * u ↑w - 2 * (ev p ↑w * u ↑w) + ev p ↑w * ev p ↑w ≤ d
    have:|φ p w-u w|<√d:=g w
    rw [e,lt_sqrt (abs_nonneg _),sq_abs] at this; /-> this : (ev p ↑w - u ↑w) ^ 2 < d -/ linarith
  --> H : sB u u - 2 * sB (ev p) u + sB (ev p) (ev p) ≤ ∫ (w : ↑Sp), d ∂sm
  rw [integral_const,smul_eq_mul] at H
  --> H : sB u u - 2 * sB (ev p) u + sB (ev p) (ev p) ≤ sm.real univ * d
  linarith [polyP k P p]
end
def ar:ℝ := sm.real univ
lemma ar0: 0< ar := by
  have:NeZero sm:=⟨Measure.toSphere_ne_zero _⟩
  exact measureReal_univ_pos
lemma mo0: HI sm (fun _=>1) ar := (sH _).cg (fun _=>rfl) (by rw [integral_const]; /-> ⊢ sm.real univ • 1 = ar -/ exact mul_one _)
lemma mo1 (j): HI sm (fun w=>w.1 j) 0 := ((sibp (u:=fun _=>1) contDiff_const j).mul (-1/2)).cg (fun w=>by simp [tD,Dk]; ring) (by simp)
lemma mo2 (i j): HI sm (fun w=>w.1 i*w.1 j) (if i=j then ar/3 else 0) :=
  (((sibp (xC i) j).mul (-1/3)).add (mo0.mul (if i=j then 1/3 else 0))).cg (fun w=>by simp [tD,Dx]; split_ifs <;> ring) (by split_ifs <;> ring)
def Yp:Fin 4→Po := Fin.cons (MvPolynomial.C (√ar)⁻¹) fun i=>MvPolynomial.C (√(ar/3))⁻¹*MvPolynomial.X i
def YY (j:Fin 4):Space→ℝ := ev (Yp j)
lemma Y0 (x): YY 0 x=(√ar)⁻¹ := by simp [YY,Yp,ev]
lemma Y1 (i:Fin 3) (x): YY i.succ x=(√(ar/3))⁻¹*x i := by simp only [YY,Yp,ev,Fin.cons_succ,map_mul,MvPolynomial.eval_C,MvPolynomial.eval_X]
@[fun_prop] lemma YC (j): ContDiff ℝ 1 (YY j) := (evD _).1
@[fun_prop] lemma Yc (j): Continuous (YY j) := evc _
lemma YO (i j): sB (YY i) (YY j)=if i=j then 1 else 0 := by
  have a:=ar0
  --> a : 0 < ar
  have b:0< ar/3:=by positivity
  induction i using Fin.cases <;> induction j using Fin.cases <;> simp only [sB,Y0,Y1]
  --> ⊢ ∫ (w : ↑Sp), (√ar)⁻¹ * (√ar)⁻¹ ∂sm = if True then 1 else 0
  · rw [integral_const]; change ar*_=1; field_simp; /-> ⊢ ar = √ar ^ 2 -/ rw [sq_sqrt a.le]
  --> i✝ : Fin 3
  --> ⊢ ∫ (w : ↑Sp), (√ar)⁻¹ * ((√(ar / 3))⁻¹ * (↑w).ofLp i✝) ∂sm = if 0 = i✝.succ then 1 else 0
  · simp [integral_const_mul,(mo1 _).2,(Fin.succ_ne_zero _).symm]
  --> i✝ : Fin 3  ⊢ ∫ (w : ↑Sp), (√(ar / 3))⁻¹ * (↑w).ofLp i✝ * (√ar)⁻¹ ∂sm = if i✝.succ = 0 then 1 else 0
  · simp [integral_const_mul,integral_mul_const,(mo1 _).2]
  --> i✝¹ i✝ : Fin 3
  --> ⊢ ∫ (w : ↑Sp), (√(ar / 3))⁻¹ * (↑w).ofLp i✝¹ * ((√(ar / 3))⁻¹ * (↑w).ofLp i✝) ∂sm = if i✝¹.succ = i✝.succ then 1 else 0
  · simp_rw [mul_mul_mul_comm _ (_:ℝ) (√(ar/3))⁻¹]
    --> ⊢ ∫ (w : ↑Sp), (√(ar / 3))⁻¹ * (√(ar / 3))⁻¹ * ((↑w).ofLp i✝¹ * (↑w).ofLp i✝) ∂sm = if i✝¹.succ = i✝.succ then 1 else 0
    rw [integral_const_mul,(mo2 _ _).2,←mul_inv,mul_self_sqrt b.le]; simp only [Fin.succ_inj]; split_ifs; field_simp; /-> h✝ : ¬i✝¹ = i✝  ⊢ (ar / 3)⁻¹ * 0 = 0 -/ simp
def ll (j:Fin 4):ℕ := if j.1=0 then 0 else 1
lemma YA (j) {u} (k:ContDiff ℝ 1 u): sA (YY j) u=ll j*(ll j+1)*sB (YY j) u := by
  have h:(Yp j).IsHomogeneous (ll j) := by
    induction j using Fin.cases
    --> ⊢ MvPolynomial.IsHomogeneous (Yp 0) (ll 0)
    · exact MvPolynomial.isHomogeneous_C _ _
    --> i✝ : Fin 3  ⊢ MvPolynomial.IsHomogeneous (Yp i✝.succ) (ll i✝.succ)
    · exact MvPolynomial.isHomogeneous_C_mul_X _ _
  have c i:∃a,MvPolynomial.pderiv i (Yp j)=MvPolynomial.C a:=hom0 (by simpa [show ll j-1=0 by unfold ll; split_ifs <;> rfl] using h.pderiv (i:=i))
  choose a c using c
  --> a : Fin 3 → ℝ;  c : ∀ (i : Fin 3), (MvPolynomial.pderiv i) (Yp j) = MvPolynomial.C (a i)
  rw [YY,homA h k]; /-> ⊢ ↑(ll j) * (↑(ll j) + 1) * sB (ev (Yp j)) u - sB (ev (lap (Yp j))) u = ↑(ll j) * (↑(ll j) + 1) * sB (ev (Yp j)) u -/ simp [lap,c,sB,ev]
def rem (u:Space→ℝ) (x:Space):ℝ := u x-∑ j,sB (YY j) u*YY j x
lemma remB {u f} (k:Continuous u) (h:Continuous f): sB (rem u) f=sB u f-∑ j,sB (YY j) u*sB (YY j) f :=
  (((sH fun w=>u w*f w).sub (HI.all fun j=>(sH fun w=>YY j w*f w).mul (sB (YY j) u))).cg (fun w=>by simp only [rem,Fin.sum_univ_four]; ring) rfl).2
lemma remY {u} (k:Continuous u) (j): sB (YY j) (rem u)=0 := by rw [sBs,remB k (Yc j)]; /-> ⊢ sB u (YY j) - ∑ j_1, sB (YY j_1) u * sB (YY j_1) (YY j) = 0 -/ simp [YO,sBs u]
lemma pyth {u} (k:Continuous u): sB u u=sB (rem u) (rem u)+∑ j,sB (YY j) u^2 := by
  rw [remB k (by unfold rem; fun_prop),sBs u (rem u),remB k k]; /-> ⊢ sB u u = sB u u - ∑ j, sB (YY j) u * sB (YY j) u - ∑ j, sB (YY j) u * sB (YY j) (rem u) + ∑ j, sB (YY j) u ^ 2 -/ simp [remY k,sq]
lemma sph {u} (k:ContDiff ℝ 1 u): 6*sB (rem u) (rem u)+∑ j,ll j*(ll j+1)*sB (YY j) u^2≤ sA u u := by
  have r:ContDiff ℝ 1 (rem u):=by unfold rem; /-> ⊢ ContDiff ℝ 1 fun x => u x - ∑ j, sB (YY j) u * YY j x -/ fun_prop
  have z:=remY k.continuous
  --> z : ∀ (j : Fin 4), sB (YY j) (rem u) = 0
  have a:=ar0
  --> a : 0 < ar
  have H:=poinc r ⟨((hB (YC 0) r).mul √ar).cg (fun w=>by rw [Y0]; field_simp) (by simp [z]),fun i=>((hB (YC i.succ) r).mul √(ar/3)).cg (fun w=>by rw [Y1]; field_simp) (by simp [z])⟩
  --> H : 6 * sB (rem u) (rem u) ≤ sA (rem u) (rem u)
  have d i x:Dk (rem u) i x=Dk u i x-∑ j,sB (YY j) u*Dk (YY j) i x := by
    have:HasFDerivAt (rem u) _ x:=(k.differentiable one_ne_zero x).hasFDerivAt.sub (HasFDerivAt.fun_sum fun j _=>((YC j).differentiable one_ne_zero x).hasFDerivAt.const_mul (sB (YY j) u))
    --> this : HasFDerivAt (rem u) (fderiv ℝ u x - ∑ i, sB (YY i) u • fderiv ℝ (YY i) x) x
    simp [Dk,this.fderiv]
  have e f (h:ContDiff ℝ 1 f):sA (rem u) f=sA u f-∑ j,sB (YY j) u*sA (YY j) f:=
    (hA r h).eq ((hA k h).sub (HI.all fun j=>(hA (YC j) h).mul _)) fun w=>by simp only [tD,d,Fin.sum_univ_three,Fin.sum_univ_four]; /-> f : Space → ℝ;  h : ContDiff ℝ 1 f;  w : ↑Sp  ⊢ (long) -/ ring
  rw [e _ r,sAs u,e _ k] at H
  --> H : 6 * sB (rem u) (rem u) ≤ sA u u - ∑ j, sB (YY j) u * sA (YY j) u - ∑ j, sB (YY j) u * sA (YY j) (rem u)
  simp only [YA _ r,YA _ k,z,Fin.sum_univ_four] at H ⊢; /-> ⊢ 6 * sB (rem u) (rem u) + (↑(ll 0) * (↑(ll 0) + 1) * sB (YY 0) u ^ 2 + ↑(ll 1) * (↑(ll 1) + 1) * sB (YY 1) u ^ 2 + ↑(ll 2) * (↑(ll 2) + 1) * sB (YY 2) u ^ 2 + ↑(ll 3) * (↑(ll 3) + 1) * sB (YY 3) u ^ 2) ≤ sA u u -/ linarith
end
noncomputable section
open MeasureTheory Real Set
lemma iH {x y:ℝ} (l:x≤ y) (f:ℝ→ℝ) (h:Continuous f:=by fun_prop): HI (volume.restrict (Ioc x y)) f (∫ r in x..y,f r) := ⟨h.integrableOn_Ioc,(intervalIntegral.integral_of_le l).symm⟩
lemma iD {x y:ℝ} (l:x≤ y) {f g:ℝ→ℝ} (d:∀r,HasDerivAt f (g r) r) (h:Continuous g): HI (volume.restrict (Ioc x y)) g (f y-f x) :=
  (iH l g h).cg (fun _=>rfl) (intervalIntegral.integral_eq_sub_of_hasDerivAt (fun r _=>d r) (h.intervalIntegrable _ _))
lemma HI.on {x y a b:ℝ} {f g} (h:HI (volume.restrict (Ioc x y)) f a) (k:HI (volume.restrict (Ioc x y)) g b) (e:∀r,x< r→ r≤ y→f r≤ g r): a≤ b := by
  rw [←h.2,←k.2]; /-> ⊢ ∫ (x : ℝ) in Ioc x y, f x ≤ ∫ (x : ℝ) in Ioc x y, g x -/ exact setIntegral_mono_on h.1 k.1 measurableSet_Ioc fun r m=>e r m.1 m.2
section
variable {a b:ℝ→ℝ} (d:∀r,HasDerivAt a (b r) r) (c:Continuous b)
include d c
lemma cell {x h:ℝ} (l:0< h) (m:ℝ) (e:∫ r in x..x+h,a r=h*m):
    2*((m-a x)^2+(a (x+h)-m)^2)/h≤(∫ r in x..x+h,b r^2) ∧ |(∫ r in x..x+h,a r^2)-h*m^2|≤ h^2*∫ r in x..x+h,b r^2 := by
  have ca:Continuous a:=continuous_iff_continuousAt.2 fun r=>(d r).continuousAt
  have L:x≤ x+h:=by linarith
  have A:=iH L a; rw [e] at A
  --> A : HI (volume.restrict (Ioc x (x + h))) a (h * m)
  have B:=iH L fun r=>b r^2
  --> B : HI (volume.restrict (Ioc x (x + h))) (fun r => b r ^ 2) (∫ (r : ℝ) in x..x + h, b r ^ 2)
  have i r:=(hasDerivAt_id' r).sub_const x
  --> i : ∀ (r : ℝ), HasDerivAt (fun x_1 => x_1 - x) 1 r
  constructor
  --> ⊢ 2 * ((m - a x) ^ 2 + (a (x + h) - m) ^ 2) / h ≤ ∫ (r : ℝ) in x..x + h, b r ^ 2
  · have H (p q:ℝ):=((iD L (fun r=>(((((i r).const_mul q).const_add p).fun_mul (d r)).const_mul 2).fun_sub ((((i r).const_mul (p^2)).fun_add (((i r).fun_pow 2).const_mul (p*q))).fun_add (((i r).fun_pow 3).const_mul (q^2/3)))) (by fun_prop)).sub (A.mul (2*q))).le B fun r=>by
      --> p q r : ℝ
      --> ⊢ 2 * (q * 1 * a r + (p + q * (r - x)) * b r) - (p ^ 2 * 1 + p * q * (↑2 * (r - x) ^ (2 - 1) * 1) + q ^ 2 / 3 * (↑3 * (r - x) ^ (3 - 1) * 1)) - 2 * q * a r ≤ b r ^ 2
      norm_num; /-> ⊢ 2 * (q * a r + (p + q * (r - x)) * b r) ≤ b r ^ 2 + 2 * q * a r + (p ^ 2 + p * q * (2 * (r - x)) + q ^ 2 / 3 * (3 * (r - x) ^ 2)) -/ nlinarith [sq_nonneg (b r-p-q*(r-x))]
    --> H : ∀ (p q : ℝ), 2 * ((p + q * (x + h - x)) * a (x + h)) - (p ^ 2 * (x + h - x) + p * q * (x + h - x) ^ 2 + q ^ 2 / 3 * (x + h - x) ^ 3) - (2 * ((p + q * (x - x)) * a x) - (p ^ 2 * (x - x) + p * q * (x - x) ^ 2 + q ^ 2 / 3 * (x - x) ^ 3)) - 2 * q * (h * m) ≤ ∫ (r : ℝ) in x..x + h, b r ^ 2
    refine le_trans ?_ (H ((6*m-4*a x-2*a (x+h))/h) (6*(a x+a (x+h)-2*m)/h^2))
    rw [←sub_nonneg]
    refine (show 0≤2*(a x+a (x+h)-2*m)^2/h by positivity).trans_eq ?_
    field_simp; ring
  --> ⊢ |(∫ (r : ℝ) in x..x + h, a r ^ 2) - h * m ^ 2| ≤ h ^ 2 * ∫ (r : ℝ) in x..x + h, b r ^ 2
  · have V (t:ℝ):HI _ (fun r=>(a r-t)^2) ((∫ r in x..x+h,a r^2)-h*m^2+h*(t-m)^2):=
      (((iH L fun r=>a r^2).sub (A.mul (2*t))).add (iH L fun _=>t^2)).cg (fun r=>by ring) (by simp; /-> t : ℝ  ⊢ (∫ (r : ℝ) in x..x + h, a r ^ 2) - 2 * t * (h * m) + h * t ^ 2 = … + h * (t - m) ^ 2 -/ ring)
    --> V : ∀ (t : ℝ), HI (volume.restrict (Ioc x (x + h))) (fun r => (a r - t) ^ 2) ((∫ (r : ℝ) in x..x + h, a r ^ 2) - h * m ^ 2 + h * (t - m) ^ 2)
    rw [abs_of_nonneg (by simpa using (V m).pos fun _=>sq_nonneg _)]
    --> ⊢ (∫ (r : ℝ) in x..x + h, a r ^ 2) - h * m ^ 2 ≤ h ^ 2 * ∫ (r : ℝ) in x..x + h, b r ^ 2
    have H:=(V (a x)).on (iH L fun _=>h*∫ r in x..x+h,b r^2) fun r u v=>by
      --> r : ℝ;  u : x < r;  v : r ≤ x + h  ⊢ (a r - a x) ^ 2 ≤ h * ∫ (r : ℝ) in x..x + h, b r ^ 2
      have K:=(((iD u.le d c).mul (2*h*(a r-a x))).sub (iH u.le fun _=>(a r-a x)^2)).le ((iH u.le fun r=>b r^2).mul (h^2)) fun t=>by nlinarith [sq_nonneg (h*b t-(a r-a x))]
      --> K : 2 * h * (a r - a x) * (a r - a x) - ∫ (r_1 : ℝ) in x..r, (a r - a x) ^ 2 ≤ h ^ 2 * ∫ (r : ℝ) in x..r, b r ^ 2
      have M:∫ t in x..r,b t^2≤∫ t in x..x+h,b t^2:=intervalIntegral.integral_mono_interval le_rfl u.le v (.of_forall fun _=>sq_nonneg _) (Continuous.intervalIntegrable (by fun_prop) _ _)
      rw [intervalIntegral.integral_const,smul_eq_mul] at K
      --> K : 2 * h * (a r - a x) * (a r - a x) - (r - x) * (a r - a x) ^ 2 ≤ h ^ 2 * ∫ (r : ℝ) in x..r, b r ^ 2
      apply le_of_mul_le_mul_left _ l
      --> ⊢ h * (a r - a x) ^ 2 ≤ h * (h * ∫ (r : ℝ) in x..x + h, b r ^ 2)
      nlinarith [mul_le_mul_of_nonneg_left M (sq_nonneg h),mul_le_mul_of_nonneg_left v (sq_nonneg (a r-a x))]
    --> H : (∫ (r : ℝ) in x..x + h, a r ^ 2) - h * m ^ 2 + h * (a x - m) ^ 2 ≤ ∫ (r : ℝ) in x..x + h, h * ∫ (r : ℝ) in x..x + h, b r ^ 2
    rw [intervalIntegral.integral_const,smul_eq_mul] at H
    --> H : … ≤ (x + h - x) * (h * ∫ (r : ℝ) in x..x + h, b r ^ 2)
    nlinarith [mul_nonneg l.le (sq_nonneg (a x-m))]
lemma cell1 {x y p q:ℝ} (l:0< y-x) {P Q:ℝ→ℝ} (cP:Continuous P) (cQ:Continuous Q) (H:∀r,x< r→ r≤ y→p≤ P r∧Q r≤ q) (z:0≤2*(p-|q| *(y-x)^2)/(y-x)) (m) (e:m=(∫ r in x..y,a r)/(y-x)):
    2*(p-|q| *(y-x)^2)/(y-x)*((m-a x)^2+(a y-m)^2)-q*(y-x)*m^2≤∫ r in x..y,(P r*b r^2-Q r*a r^2) := by
  have ca:Continuous a:=continuous_iff_continuousAt.2 fun r=>(d r).continuousAt
  obtain ⟨h,rfl⟩:∃h,y=x+h:=⟨y-x,by ring⟩
  --> ⊢ 2 * (p - |q| * (x + h - x) ^ 2) / (x + h - x) * ((m - a x) ^ 2 + (a (x + h) - m) ^ 2) - q * (x + h - x) * m ^ 2 ≤ ∫ (r : ℝ) in x..x + h, P r * b r ^ 2 - Q r * a r ^ 2
  simp only [add_sub_cancel_left] at *
  --> l : 0 < h;  z : 0 ≤ 2 * (p - |q| * h ^ 2) / h;  e : m = (∫ (r : ℝ) in x..x + h, a r) / h
  --> ⊢ 2 * (p - |q| * h ^ 2) / h * … - q * h * m ^ 2 ≤ …
  have L:x≤ x+h:=by linarith
  obtain ⟨u,v⟩:=cell d c (x:=x) l m (by rw [e]; /-> ⊢ ∫ (r : ℝ) in x..x + h, a r = h * ((∫ (r : ℝ) in x..x + h, a r) / h) -/ field_simp)
  --> u : 2 * ((m - a x) ^ 2 + (a (x + h) - m) ^ 2) / h ≤ ∫ (r : ℝ) in x..x + h, b r ^ 2
  --> v : |(∫ (r : ℝ) in x..x + h, a r ^ 2) - h * m ^ 2| ≤ h ^ 2 * ∫ (r : ℝ) in x..x + h, b r ^ 2
  have K:=(((iH L fun r=>b r^2).mul p).sub ((iH L fun r=>a r^2).mul q)).on (iH L fun r=>P r*b r^2-Q r*a r^2) fun r s t=>by
    --> r : ℝ;  s : x < r;  t : r ≤ x + h  ⊢ p * b r ^ 2 - q * a r ^ 2 ≤ P r * b r ^ 2 - Q r * a r ^ 2
    obtain ⟨_,_⟩:=H r s t; /-> left✝ : p ≤ P r;  right✝ : Q r ≤ q -/ gcongr
  --> K : (p * ∫ (r : ℝ) in x..x + h, b r ^ 2) - q * ∫ (r : ℝ) in x..x + h, a r ^ 2 ≤ ∫ (r : ℝ) in x..x + h, P r * b r ^ 2 - Q r * a r ^ 2
  rw [le_div_iff₀ l] at z
  --> z : 0 * h ≤ 2 * (p - |q| * h ^ 2)
  have u:=mul_le_mul_of_nonneg_left u (show 0≤ p-|q| *h^2 by linarith)
  --> u : (p - |q| * h ^ 2) * (… / h) ≤ (p - |q| * h ^ 2) * ∫ (r : ℝ) in x..x + h, b r ^ 2
  have v:=mul_le_mul_of_nonneg_left v (abs_nonneg q)
  --> v : |q| * |(∫ (r : ℝ) in x..x + h, a r ^ 2) - h * m ^ 2| ≤ |q| * (h ^ 2 * ∫ (r : ℝ) in x..x + h, b r ^ 2)
  rw [←abs_mul] at v
  --> v : |q * ((∫ (r : ℝ) in x..x + h, a r ^ 2) - h * m ^ 2)| ≤ |q| * (h ^ 2 * ∫ (r : ℝ) in x..x + h, b r ^ 2)
  linear_combination K+u+(le_abs_self _).trans v
lemma cell0 {h q:ℝ} (l:0≤ h) (z:0≤ q) {P Q:ℝ→ℝ} (cP:Continuous P) (cQ:Continuous Q) (H:∀r,0< r→ r≤ h→q*r^3≤ P r∧Q r≤ q*r): -(q*h^2*a h^2)≤∫ r in 0..h,(P r*b r^2-Q r*a r^2) := by
  have ca:Continuous a:=continuous_iff_continuousAt.2 fun r=>(d r).continuousAt
  have K:=((iD l (fun r=>((hasDerivAt_id' r).fun_mul (d r)).fun_pow 2) (by fun_prop)).mul (-q)).on (iH l fun r=>P r*b r^2-Q r*a r^2) fun r s t=>by
    --> r : ℝ;  s : 0 < r;  t : r ≤ h
    --> ⊢ -q * (↑2 * (r * a r) ^ (2 - 1) * (1 * a r + r * b r)) ≤ P r * b r ^ 2 - Q r * a r ^ 2
    obtain ⟨u,v⟩:=H r s t
    --> u : q * r ^ 3 ≤ P r;  v : Q r ≤ q * r
    have:0≤ q*r*(a r+r*b r)^2:=by positivity
    norm_num; /-> ⊢ Q r * a r ^ 2 ≤ P r * b r ^ 2 + q * (2 * (r * a r) * (a r + r * b r)) -/ nlinarith [mul_le_mul_of_nonneg_left u (sq_nonneg (b r)),mul_le_mul_of_nonneg_left v (sq_nonneg (a r))]
  --> K : -q * ((h * a h) ^ 2 - (0 * a 0) ^ 2) ≤ ∫ (r : ℝ) in 0..h, P r * b r ^ 2 - Q r * a r ^ 2
  linarith
end
lemma swapH {x y:ℝ} (l:x≤ y) (f:ℝ→Sp→ℝ) (c:Continuous fun p:ℝ×Sp=>f p.1 p.2): ∃v,HI (volume.restrict (Ioc x y)) (fun r=>∫ w,f r w ∂sm) v ∧ HI sm (fun w=>∫ r in x..y,f r w) v := by
  have i:Integrable (Function.uncurry f) ((volume.restrict (Ioc x y)).prod sm) := by
    rw [←Measure.restrict_univ (μ:=sm),Measure.prod_restrict]
    --> ⊢ Integrable (Function.uncurry f) ((volume.prod sm).restrict (Ioc x y ×ˢ univ))
    exact (c.continuousOn.integrableOn_compact (isCompact_Icc.prod isCompact_univ)).mono_set (prod_mono Ioc_subset_Icc_self le_rfl)
  simp only [intervalIntegral.integral_of_le l]
  --> ⊢ ∃ v, … ∧ HI sm (fun w => ∫ (r : ℝ) in Ioc x y, f r w ∂volume) v
  exact ⟨_,⟨i.integral_prod_left,integral_integral_swap i⟩,i.integral_prod_right,rfl⟩
lemma scont {f:ℝ→Sp→ℝ} (c:Continuous fun p:ℝ×Sp=>f p.1 p.2): Continuous fun r=>∫ w,f r w ∂sm := by
  simpa using continuous_parametric_integral_of_continuous (μ:=sm) (f:=f) c isCompact_univ
def ch (u:Space→ℝ) (j:Fin 4) (r:ℝ):ℝ := sB (YY j) fun x=>u (r•x)
def rad (W Q:ℝ→ℝ) (l:ℕ) (a b:ℝ→ℝ) (r:ℝ):ℝ := W r*r^2*b r^2-(Q r-l*(l+1)*W r)*a r^2
lemma chan {W Q:ℝ→ℝ} (cW:Continuous W) (cQ:Continuous Q) {R:ℝ} (l:0≤ R) (W0:∀r,0< r→ r≤ R→0≤ W r) (N:ℕ→(ℝ→ℝ)→ℝ) (N2:∀a,N 2 a=0)
    (H:∀l<3,∀a b,(∀r,HasDerivAt a (b r) r)→ Continuous b→ -N l a≤∫ r in 0..R,rad W Q l a b r) {u} (k:ContDiff ℝ 1 u):
    ∑ j,-N (ll j) (ch u j)≤∫ r in 0..R,∫ w,(W r*r^2*∑ i,Dk u i (r•w.1)^2-Q r*u (r•w.1)^2) ∂sm := by
  have c:=k.continuous; have c1:=Dkc k
  --> c : Continuous u;  c1 : ∀ (i : Fin 3), Continuous (Dk u i)
  let g (r:ℝ) (x:Space):ℝ:=∑ i,x i*Dk u i (r•x)
  have d r (x:Space):HasDerivAt (fun r:ℝ=>u (r•x)) (g r x) r := by
    refine ((k.differentiable one_ne_zero _).hasFDerivAt.comp_hasDerivAt r ((hasDerivAt_id' r).smul_const x)).congr_deriv ?_
    --> ⊢ (fderiv ℝ u (r • x)) (1 • x) = g r x
    rw [show (1:ℝ)•x=∑ i,x i•ee i by ext i; /-> i : Fin 3  ⊢ (1 • x).ofLp i = (∑ i, x.ofLp i • ee i).ofLp i -/ fin_cases i <;> simp [ee,Fin.sum_univ_three]]
    --> ⊢ (fderiv ℝ u (r • x)) (∑ i, x.ofLp i • ee i) = g r x
    simp [g,Dk]
  let b j r:=sB (YY j) (g r)
  have cb j:Continuous (b j):=scont (by simp only [g]; /-> j : Fin 4  ⊢ Continuous fun p => YY j ↑p.2 * ∑ x, (↑p.2).ofLp x * Dk u x (p.1 • ↑p.2) -/ fun_prop)
  have ca j:Continuous (ch u j):=scont (by fun_prop)
  have da j r:HasDerivAt (ch u j) (b j r) r:=sder (g:=fun r w=>YY j w*g r w) (by fun_prop) (by simp only [g]; fun_prop) (fun r w=>(d r w).const_mul _) r
  obtain ⟨v,v1,v2⟩:=swapH l (fun r w=>rad W Q 2 (fun r=>u (r•w.1)-∑ j,ch u j r*YY j w) (fun r=>g r w-∑ j,b j r*YY j w) r) (by simp only [rad,g]; clear_value b; /-> ⊢ Continuous fun p => W p.1 * p.1 ^ 2 * (∑ x, (↑p.2).ofLp x * Dk u x (p.1 • ↑p.2) - ∑ j, b j p.1 * YY j ↑p.2) ^ 2 - (Q p.1 - ↑2 * (↑2 + 1) * W p.1) * (u (p.1 • ↑p.2) - ∑ j, ch u j p.1 * YY j ↑p.2) ^ 2 -/ fun_prop)
  --> v : ℝ
  --> v1 : HI (volume.restrict (Ioc 0 R)) (fun r => ∫ (w : ↑Sp), rad W Q 2 (fun r => u (r • ↑w) - ∑ j, ch u j r * YY j ↑w) (fun r => g r ↑w - ∑ j, b j r * YY j ↑w) r ∂sm) v
  --> v2 : HI sm (fun w => ∫ (r : ℝ) in 0..R, rad W Q 2 (fun r => u (r • ↑w) - ∑ j, ch u j r * YY j ↑w) (fun r => g r ↑w - ∑ j, b j r * YY j ↑w) r) v
  have v0:=v2.pos fun w=>by
    --> w : ↑Sp
    --> ⊢ 0 ≤ ∫ (r : ℝ) in 0..R, rad W Q 2 (fun r => u (r • ↑w) - ∑ j, ch u j r * YY j ↑w) (fun r => g r ↑w - ∑ j, b j r * YY j ↑w) r
    refine le_trans (by simp [N2]) (H 2 (by simp) _ _ (fun r=>(d r w).fun_sub (HasDerivAt.fun_sum fun j _=>(da j r).mul_const _)) (by simp only [g]; clear_value b; /-> ⊢ Continuous fun r => ∑ x, (↑w).ofLp x * Dk u x (r • ↑w) - ∑ j, b j r * YY j ↑w -/ fun_prop))
  --> v0 : 0 ≤ v
  refine le_trans ?_ ((v1.add (HI.all fun j=>iH l (rad W Q (ll j) (ch u j) (b j)) (by unfold rad; clear_value b; fun_prop))).on (iH l _ (scont (by fun_prop))) fun r r0 r1=>?_)
  --> ⊢ ∑ j, -N (ll j) (ch u j) ≤ v + ∑ i, ∫ (r : ℝ) in 0..R, rad W Q (ll i) (ch u i) (b i) r
  · exact le_add_of_nonneg_of_le v0 (Finset.sum_le_sum fun j _=>H _ (by unfold ll; split_ifs <;> simp) _ _ (da j) (cb j))
  --> r : ℝ;  r0 : 0 < r;  r1 : r ≤ R
  --> ⊢ ∫ (w : ↑Sp), rad W Q 2 (fun r => u (r • ↑w) - ∑ j, ch u j r * YY j ↑w) (fun r => g r ↑w - ∑ j, b j r * YY j ↑w) r ∂sm + ∑ i, rad W Q (ll i) (ch u i) (b i) r ≤ …
  let f:=fun x:Space=>u (r•x)
  have kf:ContDiff ℝ 1 f:=by fun_prop
  have kg:ContDiff ℝ 1 f:=kf
  have cf:=kf.continuous
  --> cf : Continuous f
  have cg:Continuous (g r):=by simp only [g]; /-> ⊢ Continuous fun x => ∑ x_1, x.ofLp x_1 * Dk u x_1 (r • x) -/ fun_prop
  have df i x:Dk f i x=r*Dk u i (r•x):=by
    have:HasFDerivAt f _ x:=(k.differentiable one_ne_zero _).hasFDerivAt.comp x ((hasFDerivAt_id x).const_smul r)
    --> this : HasFDerivAt f (fderiv ℝ u (r • x) ∘SL (r • ContinuousLinearMap.id ℝ Space)) x
    simp [Dk,this.fderiv]
  have B (f:Space→ℝ) (h:Continuous f):HI sm (fun w=>f w*f w) (sB f f):=sH _
  have K:=((((B _ cg).mul (W r*r^2)).add ((hA kf kf).mul (W r))).sub ((B _ cf).mul (Q r))).eq (sH fun w=>W r*r^2*∑ i,Dk u i (r•w.1)^2-Q r*u (r•w.1)^2) fun w=>by
    --> w : ↑Sp  ⊢ W r * r ^ 2 * (g r ↑w * g r ↑w) + W r * ∑ j, tD f j w * tD f j w - Q r * (f ↑w * f ↑w) = …
    have:=congrArg (W r*r^2*g r w^2*·) (sp1 w)
    --> this : W r * r ^ 2 * g r ↑w ^ 2 * ((↑w).ofLp 0 ^ 2 + (↑w).ofLp 1 ^ 2 + (↑w).ofLp 2 ^ 2) = W r * r ^ 2 * g r ↑w ^ 2 * 1
    simp only [tD,df]; simp only [g,f,Fin.sum_univ_three] at this ⊢; /-> this : W r * r ^ 2 * ((↑w).ofLp 0 * Dk u 0 (r • ↑w) + (↑w).ofLp 1 * Dk u 1 (r • ↑w) + (↑w).ofLp 2 * Dk u 2 (r • ↑w)) ^ 2 * … = W r * r ^ 2 * ((↑w).ofLp 0 * Dk u 0 (r • ↑w) + (↑w).ofLp 1 * Dk u 1 (r • ↑w) + (↑w).ofLp 2 * Dk u 2 (r • ↑w)) ^ 2 * 1  ⊢ (long) -/ linear_combination this
  --> K : W r * r ^ 2 * sB (g r) (g r) + W r * sA f f - Q r * sB f f = ∫ (w : ↑Sp), W r * r ^ 2 * ∑ i, Dk u i (r • ↑w) ^ 2 - Q r * u (r • ↑w) ^ 2 ∂sm
  have E:HI sm (fun w=>rad W Q 2 (fun r=>u (r•w.1)-∑ j,ch u j r*YY j w) (fun r=>g r w-∑ j,b j r*YY j w) r) _:=
    (((B (rem (g r)) (by unfold rem; fun_prop)).mul (W r*r^2)).sub ((B (rem f) (by unfold rem; fun_prop)).mul (Q r-6*W r))).cg (fun w=>by simp only [rad,rem,ch,b,f]; push_cast; ring) rfl
  --> E : HI sm (fun w => rad W Q 2 (fun r => u (r • ↑w) - ∑ j, ch u j r * YY j ↑w) (fun r => g r ↑w - ∑ j, b j r * YY j ↑w) r) (W r * r ^ 2 * sB (rem (g r)) (rem (g r)) - (Q r - 6 * W r) * sB (rem f) (rem f))
  have S:=mul_le_mul_of_nonneg_left (sph kf) (W0 r r0 r1)
  --> S : W r * (6 * sB (rem f) (rem f) + ∑ j, ↑(ll j) * (↑(ll j) + 1) * sB (YY j) f ^ 2) ≤ W r * sA f f
  rw [←K,E.2,pyth cf,pyth cg]
  --> ⊢ W r * r ^ 2 * sB (rem (g r)) (rem (g r)) - (Q r - 6 * W r) * sB (rem f) (rem f) + … ≤ W r * r ^ 2 * (sB (rem (g r)) (rem (g r)) + ∑ j, sB (YY j) (g r) ^ 2) + W r * sA f f - Q r * (sB (rem f) (rem f) + ∑ j, sB (YY j) f ^ 2)
  simp only [rad,ch,b,f,Fin.sum_univ_four] at S ⊢; /-> S : W r * (6 * sB (rem fun x => u (r • x)) (rem fun x => u (r • x)) + (↑(ll 0) * (↑(ll 0) + 1) * (sB (YY 0) fun x => u (r • x)) ^ 2 + ↑(ll 1) * (↑(ll 1) + 1) * (sB (YY 1) fun x => u (r • x)) ^ 2 + ↑(ll 2) * (↑(ll 2) + 1) * (sB (YY 2) fun x => u (r • x)) ^ 2 + ↑(ll 3) * (↑(ll 3) + 1) * (sB (YY 3) fun x => u (r • x)) ^ 2)) ≤ W r * sA (fun x => u (r • x)) fun x => u (r • x)  ⊢ (long) -/ linarith
lemma shell {x y:ℝ} (a:0≤ x) (l:x≤ y) {f:Space→ℝ} (i:Integrable f) (g:ℝ→Sp→ℝ) (e:∀r,0< r→∀w:Sp,r^2*f (r•w.1)=if x< r∧r≤ y then g r w else 0): ∫ p,f p=∫ r in x..y,∫ w,g r w ∂sm := by
  rw [←(polar i).2,intervalIntegral.integral_of_le l,←integral_indicator measurableSet_Ioi,←integral_indicator measurableSet_Ioc]
  --> ⊢ ∫ (x : ℝ), (Ioi 0).indicator (fun r => r ^ 2 * ∫ (w : ↑Sp), f (r • ↑w) ∂sm) x = ∫ (x_1 : ℝ), (Ioc x y).indicator (fun x => ∫ (w : ↑Sp), g x w ∂sm) x_1 ∂volume
  congr 1; ext r; simp only [indicator,mem_Ioi,mem_Ioc]
  --> r : ℝ
  --> ⊢ (if 0 < r then r ^ 2 * ∫ (w : ↑Sp), f (r • ↑w) ∂sm else 0) = if x < r ∧ r ≤ y then ∫ (w : ↑Sp), g r w ∂sm else 0
  by_cases h:0< r
  --> h : 0 < r
  · simp only [if_pos h,←integral_const_mul,e r h]; /-> ⊢ ∫ (a : ↑Sp), if x < r ∧ r ≤ y then g r a else 0 ∂sm = if x < r ∧ r ≤ y then ∫ (w : ↑Sp), g r w ∂sm else 0 -/ split_ifs <;> simp
  --> h : ¬0 < r
  · rw [if_neg h,if_neg (by grind)]
/-- Bounded, measurable, with bounded support. -/
structure BC {E:Type} [NormedAddCommGroup E] [MeasurableSpace E] (f:E→ℝ):Prop where
  m:Measurable f
  b:∃C,∀x,‖f x‖≤ C
  s:∃R,∀x,R<‖x‖→f x=0
section
variable {E:Type} [NormedAddCommGroup E] [MeasureSpace E] {f g:E→ℝ}
lemma BC.mul (h:BC f) (k:BC g): BC fun x=>f x*g x := by
  obtain ⟨a,⟨C,b⟩,R,c⟩:=h; obtain ⟨D,d⟩:=k.b
  --> a : Measurable f;  C : ℝ;  b : ∀ (x : E), ‖f x‖ ≤ C;  R : ℝ;  c : ∀ (x : E), R < ‖x‖ → f x = 0;  D : ℝ
  --> d : ∀ (x : E), ‖g x‖ ≤ D
  exact ⟨a.mul k.m,⟨C*D,fun x=>norm_mul_le_of_le (b x) (d x)⟩,R,fun x h=>by simp [c x h]⟩
lemma BC.sum {ι:Type} (s:Finset ι) {f:ι→E→ℝ} (h:∀i∈s,BC (f i)): BC fun x=>∑ i∈s,f i x := by
  choose! C c using fun i m=>(h i m).b
  --> C : ι → ℝ;  c : ∀ i ∈ s, ∀ (x : E), ‖f i x‖ ≤ C i
  choose! R r using fun i m=>(h i m).s
  --> R : ι → ℝ;  r : ∀ i ∈ s, ∀ (x : E), R i < ‖x‖ → f i x = 0
  obtain ⟨M,m⟩:=(s.image R).exists_le
  --> M : ℝ;  m : ∀ i ∈ Finset.image R s, i ≤ M
  exact ⟨Finset.measurable_sum _ fun i m=>(h i m).m,⟨_,fun x=>norm_sum_le_of_le _ fun i m=>c i m x⟩,M,fun x l=>Finset.sum_eq_zero fun i k=>r i k x ((m _ (Finset.mem_image_of_mem _ k)).trans_lt l)⟩
variable [BorelSpace E] [ProperSpace E]
lemma BC.of (c:Continuous f) (s:HasCompactSupport f): BC f := by
  obtain ⟨R,_,r⟩:=s.exists_pos_le_norm
  --> R : ℝ;  left✝ : 0 < R;  r : ∀ (x : E), R ≤ ‖x‖ → f x = 0
  exact ⟨c.measurable,c.bounded_above_of_compact_support s,R,fun x h=>r x h.le⟩
lemma BC.loc (h:BC f) (k:LocallyIntegrable g): Integrable fun x=>g x*f x := by
  obtain ⟨a,⟨C,b⟩,R,c⟩:=h
  --> a : Measurable f;  C : ℝ;  b : ∀ (x : E), ‖f x‖ ≤ C;  R : ℝ;  c : ∀ (x : E), R < ‖x‖ → f x = 0
  exact IntegrableOn.integrable_of_forall_notMem_eq_zero (Integrable.mul_bdd (k.integrableOn_isCompact (isCompact_closedBall 0 R)) a.aestronglyMeasurable (.of_forall b)) fun x m=>by simp [c x (by simpa using m)]
lemma BC.i [IsLocallyFiniteMeasure (volume:Measure E)] (h:BC f): HI volume f (∫ x,f x) := .of (by simpa using h.loc (locallyIntegrable_const 1))
lemma BC.sq (h:BC f): BC fun x=>f x^2 := by simpa only [pow_two] using h.mul h
lemma BC.sh (h:BC f) (c:E): BC fun x=>f (x-c) := by
  obtain ⟨a,⟨C,b⟩,R,r⟩:=h
  --> a : Measurable f;  C : ℝ;  b : ∀ (x : E), ‖f x‖ ≤ C;  R : ℝ;  r : ∀ (x : E), R < ‖x‖ → f x = 0
  exact ⟨by fun_prop,⟨C,fun _=>b _⟩,R+‖c‖,fun x h=>r _ (by linarith [norm_sub_norm_le x c])⟩
lemma BC.ann (a b:ℝ) (c:ContinuousOn f {x|a≤‖x‖}): BC fun x=>if a<‖x‖∧‖x‖≤ b then f x else 0 := by
  obtain ⟨C,h⟩:=((isCompact_closedBall (0:E) b).inter_left (isClosed_le (continuous_const (y:=a)) continuous_norm)).exists_bound_of_continuousOn (c.mono inter_subset_left)
  --> C : ℝ;  h : ∀ x ∈ {b | a ≤ ‖b‖} ∩ Metric.closedBall 0 b, ‖f x‖ ≤ C
  refine ⟨?_,⟨max C 0,fun x=>?_⟩,b,fun x h=>by simp [h.not_ge]⟩
  --> ⊢ Measurable fun x => if a < ‖x‖ ∧ ‖x‖ ≤ b then f x else 0
  · exact ContinuousOn.measurable_piecewise (s:={x:E|a<‖x‖∧‖x‖≤ b}) (c.mono fun x h=>h.1.le) continuousOn_const (measurable_norm measurableSet_Ioc)
  --> x : E  ⊢ ‖if a < ‖x‖ ∧ ‖x‖ ≤ b then f x else 0‖ ≤ max C 0
  · split_ifs with k; /-> k : a < ‖x‖ ∧ ‖x‖ ≤ b  ⊢ ‖f x‖ ≤ max C 0 -/ exacts [le_max_of_le_left (h x ⟨k.1.le,by simpa using k.2⟩),by simp]
end
def shf (j:Fin 4) (a b:ℝ) (x:Space):ℝ := if a<‖x‖∧‖x‖≤ b then YY j (‖x‖⁻¹•x)/‖x‖^2 else 0
lemma shfB (j) {a:ℝ} (h:0< a) (b c:ℝ): BC fun x=>c*shf j a b x := by
  simp only [shf,mul_ite,mul_zero]
  --> ⊢ BC fun x => if a < ‖x‖ ∧ ‖x‖ ≤ b then c * (YY j (‖x‖⁻¹ • x) / ‖x‖ ^ 2) else 0
  refine BC.ann _ _ fun x m=>ContinuousAt.continuousWithinAt ?_
  --> x : Space;  m : x ∈ {x | a ≤ ‖x‖}  ⊢ ContinuousAt (fun x => c * (YY j (‖x‖⁻¹ • x) / ‖x‖ ^ 2)) x
  have:0<‖x‖:=h.trans_le m
  fun_prop (disch:=positivity)
lemma stepf (j) (n:ℕ) (r c:ℕ→ℝ) (h:∀i< n,0< r i∧r i≤ r (i+1)): ∃F:Space→ℝ,BC F ∧ ∫ x,F x^2=∑ i∈Finset.range n,c i^2*((r i)⁻¹ - (r (i+1))⁻¹) ∧
    ∀u,BC u→∫ x,F x*u x=∑ i∈Finset.range n,c i*∫ t in r i..r (i+1),ch u j t := by
  simp only [←Finset.mem_range] at h
  --> h : ∀ i ∈ Finset.range n, 0 < r i ∧ r i ≤ r (i + 1)
  have B i m:=shfB j (h i m).1 (r (i+1)) (c i)
  --> B : ∀ i ∈ Finset.range n, BC fun x => c i * shf j (r i) (r (i + 1)) x
  have mo i k (l:i≤ k):k≤ n→ r i≤ r k := by
    induction k,l using Nat.le_induction with
    --> ⊢ i ≤ n → r i ≤ r i
    | base=>simp
    --> ih : k ≤ n → r i ≤ r k  ⊢ k + 1 ≤ n → r i ≤ r (k + 1)
    | succ k _ ih=>exact fun a=>(ih (by omega)).trans (h k (by simpa using a)).2
  refine ⟨_,BC.sum _ B,?_,fun u k=>?_⟩
  --> ⊢ ∫ (x : Space), (∑ i ∈ Finset.range n, c i * shf j (r i) (r (i + 1)) x) ^ 2 = …
  · refine ((HI.sum _ fun i m=>(B i m).sq.i).cg (fun x=>?_) (Finset.sum_congr rfl fun i m=>?_)).2
    --> x : Space  ⊢ ∑ i ∈ Finset.range n, (c i * shf j (r i) (r (i + 1)) x) ^ 2 = …
    · rw [sq,Finset.sum_mul_sum]; refine Finset.sum_congr rfl fun i m=>?_
      --> i : ℕ;  m : i ∈ Finset.range n
      --> ⊢ … = ∑ j_1 ∈ Finset.range n, c i * shf j (r i) (r (i + 1)) x * (c j_1 * shf j (r j_1) (r (j_1 + 1)) x)
      rw [Finset.sum_eq_single_of_mem i m,sq]
      --> ⊢ ∀ b ∈ Finset.range n, b ≠ i → c i * shf j (r i) (r (i + 1)) x * (c b * shf j (r b) (r (b + 1)) x) = 0
      intro k mk ne; have:=mo (i+1) k; have:=mo (k+1) i
      --> k : ℕ;  mk : k ∈ Finset.range n;  ne : k ≠ i;  this✝ : i + 1 ≤ k → k ≤ n → r (i + 1) ≤ r k
      --> this : k + 1 ≤ i → i ≤ n → r (k + 1) ≤ r i
      --> ⊢ c i * shf j (r i) (r (i + 1)) x * (c k * shf j (r k) (r (k + 1)) x) = 0
      simp only [Finset.mem_range] at m mk
      --> m : i < n;  mk : k < n
      unfold shf; split_ifs <;> try simp
      --> h✝¹ : r i < ‖x‖ ∧ ‖x‖ ≤ r (i + 1);  h✝ : r k < ‖x‖ ∧ ‖x‖ ≤ r (k + 1)
      --> ⊢ (c i = 0 ∨ YY j (‖x‖⁻¹ • x) = 0 ∨ x = 0) ∨ c k = 0 ∨ YY j (‖x‖⁻¹ • x) = 0 ∨ x = 0
      exfalso; clear B h mo; /-> ⊢ False -/ grind
    --> i : ℕ;  m : i ∈ Finset.range n
    --> ⊢ ∫ (x : Space), (c i * shf j (r i) (r (i + 1)) x) ^ 2 = c i ^ 2 * ((r i)⁻¹ - (r (i + 1))⁻¹)
    · obtain ⟨a,b⟩:=h i m
      --> a : 0 < r i;  b : r i ≤ r (i + 1)
      rw [shell a.le b (B i m).sq.i.1 (fun t w=>c i^2*t^(-2:ℤ)*(YY j w*YY j w))]
      --> ⊢ ∫ (r : ℝ) in r i..r (i + 1), ∫ (w : ↑Sp), c i ^ 2 * r ^ (-2) * (YY j ↑w * YY j ↑w) ∂sm = c i ^ 2 * ((r i)⁻¹ - (r (i + 1))⁻¹)
      · have:=YO j j; simp only [sB,if_true] at this
        --> this : ∫ (w : ↑Sp), YY j ↑w * YY j ↑w ∂sm = 1
        simp only [integral_const_mul,this,mul_one,intervalIntegral.integral_const_mul]
        --> ⊢ c i ^ 2 * ∫ (x : ℝ) in r i..r (i + 1), x ^ (-2) = c i ^ 2 * ((r i)⁻¹ - (r (i + 1))⁻¹)
        rw [integral_zpow (.inr ⟨by simp,by simp [uIcc_of_le b,a.not_ge]⟩)]; congr 1; norm_num; /-> ⊢ ((r (i + 1))⁻¹ - (r i)⁻¹) / -1 = (r i)⁻¹ - (r (i + 1))⁻¹ -/ ring
      --> ⊢ ∀ (r_1 : ℝ), 0 < r_1 → ∀ (w : ↑Sp), r_1 ^ 2 * (c i * shf j (r i) (r (i + 1)) (r_1 • ↑w)) ^ 2 = if r i < r_1 ∧ r_1 ≤ r (i + 1) then c i ^ 2 * r_1 ^ (-2) * (YY j ↑w * YY j ↑w) else 0
      · intro t p w; simp only [shf,spr w p,inv_smul_smul₀ p.ne']; split_ifs; field_simp; /-> t : ℝ;  p : 0 < t;  w : ↑Sp;  h✝ : ¬(r i < t ∧ t ≤ r (i + 1))  ⊢ t ^ 2 * (c i * 0) ^ 2 = 0 -/ simp
  --> u : Space → ℝ;  k : BC u
  --> ⊢ ∫ (x : Space), (∑ i ∈ Finset.range n, c i * shf j (r i) (r (i + 1)) x) * u x = …
  · refine ((HI.sum _ fun i m=>((B i m).mul k).i).cg (fun x=>by rw [Finset.sum_mul]) (Finset.sum_congr rfl fun i m=>?_)).2
    --> i : ℕ;  m : i ∈ Finset.range n
    --> ⊢ ∫ (x : Space), c i * shf j (r i) (r (i + 1)) x * u x = c i * ∫ (t : ℝ) in r i..r (i + 1), ch u j t
    rw [shell (h i m).1.le (h i m).2 ((B i m).mul k).i.1 (fun t w=>c i*(YY j w*u (t•w.1)))]
    --> ⊢ ∫ (r : ℝ) in r i..r (i + 1), ∫ (w : ↑Sp), c i * (YY j ↑w * u (r • ↑w)) ∂sm = …
    · simp only [integral_const_mul,intervalIntegral.integral_const_mul,ch,sB]
    --> ⊢ ∀ (r_1 : ℝ), 0 < r_1 → ∀ (w : ↑Sp), r_1 ^ 2 * (c i * shf j (r i) (r (i + 1)) (r_1 • ↑w) * u (r_1 • ↑w)) = if r i < r_1 ∧ r_1 ≤ r (i + 1) then c i * (YY j ↑w * u (r_1 • ↑w)) else 0
    · intro t p w; simp only [shf,spr w p,inv_smul_smul₀ p.ne']; split_ifs; field_simp; /-> t : ℝ;  p : 0 < t;  w : ↑Sp;  h✝ : ¬(r i < t ∧ t ≤ r (i + 1))  ⊢ t ^ 2 * (c i * 0 * u (t • ↑w)) = 0 -/ simp
lemma locC: LocallyIntegrable fun x:Space=>1/‖x‖ :=
  locallyIntegrable_of_norm_le_rpow (C:=1) (α:=1) (by simp) (by simp) (.of_forall fun x=>by simp [rpow_neg_one]) (Measurable.aestronglyMeasurable (by fun_prop))
section
open Function
variable {n:ℕ}
abbrev Cf (n:ℕ) := Fin (n+1)→Space
lemma insM (i:Fin (n+1)): MeasurePreserving (fun p:Space×(Fin n→Space)=>(i.insertNth p.1 p.2:Cf n)) (volume.prod volume) volume := (volume_preserving_piFinSuccAbove (fun _=>Space) i).symm
lemma insE (i:Fin (n+1)): MeasurableEmbedding (fun p:Space×(Fin n→Space)=>(i.insertNth p.1 p.2:Cf n)) := (MeasurableEquiv.piFinSuccAbove (fun _=>Space) i).symm.measurableEmbedding
lemma HI.ins {F:Cf n→ℝ} {a} (h:HI volume F a) (i:Fin (n+1)): HI volume (fun z:Fin n→Space=>∫ y,F (i.insertNth y z)) a := by
  have k:=((insM i).integrable_comp_emb (insE i)).2 h.1
  --> k : Integrable (F ∘ fun p => i.insertNth p.1 p.2) (volume.prod volume)
  exact ⟨k.integral_prod_right,(integral_prod_symm _ k).symm.trans (((insM i).integral_comp (insE i) F).trans h.2)⟩
lemma HI.sl {F G:Cf n→ℝ} {a b} (h:HI volume F a) (k:HI volume G b) (i) (e:∀x,∫ y,F (update x i y)≤∫ y,G (update x i y)): a≤ b :=
  (h.ins i).le (k.ins i) fun z=>by simpa using e (i.insertNth 0 z)
lemma sleq {F G:Cf n→ℝ} (h:BC F) (k:BC G) (i) (e:∀x,∫ y,F (update x i y)=∫ y,G (update x i y)): ∫ x,F x=∫ x,G x :=
  le_antisymm (h.i.sl k.i i fun x=>(e x).le) (k.i.sl h.i i fun x=>(e x).ge)
lemma singI {F:Cf n→ℝ} (h:BC F) (i:Fin (n+1)) {V:Space→ℝ} (v:LocallyIntegrable V) (c:(Fin n→Space)→Space) (cc:Continuous c): Integrable fun x:Cf n=>V (x i-c (i.removeNth x))*F x := by
  obtain ⟨m,⟨C,b⟩,R,r⟩:=h
  --> m : Measurable F;  C : ℝ;  b : ∀ (x : Cf n), ‖F x‖ ≤ C;  R : ℝ;  r : ∀ (x : Cf n), R < ‖x‖ → F x = 0
  have K:=isCompact_closedBall (0:Fin n→Space) R
  --> K : IsCompact (Metric.closedBall 0 R)
  obtain ⟨M,hM⟩:=K.exists_bound_of_continuousOn cc.continuousOn
  --> M : ℝ;  hM : ∀ x ∈ Metric.closedBall 0 R, ‖c x‖ ≤ M
  have s:MeasurePreserving (fun p:(Fin n→Space)×Space=>(p.1,p.2-c p.1)) (volume.prod volume) (volume.prod volume):=
    (MeasurePreserving.id volume).skew_product (g:=fun z y=>y-c z) (by unfold uncurry; fun_prop) (.of_forall fun z=>(measurePreserving_sub_right volume (c z)).map_eq)
  have j:=(s.integrable_comp_of_integrable ((((locallyIntegrable_const (1:ℝ)).integrableOn_isCompact K).integrable_indicator measurableSet_closedBall).mul_prod ((v.integrableOn_isCompact (isCompact_closedBall 0 (R+M))).integrable_indicator measurableSet_closedBall))).swap
  --> j : Integrable (((fun z => (Metric.closedBall 0 R).indicator (fun x => 1) z.1 * (Metric.closedBall 0 (R + M)).indicator V z.2) ∘ fun p => (p.1, p.2 - c p.1)) ∘ Prod.swap) (volume.prod volume)
  rw [←(insM i).integrable_comp_emb (insE i)]
  --> ⊢ Integrable ((fun x => V (x i - c (i.removeNth x)) * F x) ∘ fun p => i.insertNth p.1 p.2) (volume.prod volume)
  refine (j.mul_bdd (m.comp (insM i).measurable).aestronglyMeasurable (.of_forall fun _=>b _)).congr (.of_forall fun ⟨y,z⟩=>?_)
  --> x✝ : Space × (Fin n → Space);  y : Space;  z : Fin n → Space
  --> ⊢ (fun x => (((fun z => (Metric.closedBall 0 R).indicator (fun x => 1) z.1 * (Metric.closedBall 0 (R + M)).indicator V z.2) ∘ fun p => (p.1, p.2 - c p.1)) ∘ Prod.swap) x * (F ∘ fun p => i.insertNth p.1 p.2) x) (y, z) = … (y, z)
  rcases lt_or_ge R ‖(i.insertNth y z:Cf n)‖ with l|l
  --> l : R < ‖i.insertNth y z‖
  · simp [r _ l]
  --> l : ‖i.insertNth y z‖ ≤ R
  have q k:=(norm_le_pi_norm (i.insertNth y z:Cf n) k).trans l
  --> q : ∀ (k : Fin (n + 1)), ‖i.insertNth y z k‖ ≤ R
  have z1:‖z‖≤ R:=(pi_norm_le_iff_of_nonneg ((norm_nonneg _).trans l)).2 fun k=>by simpa using q (i.succAbove k)
  have z2:‖y-c z‖≤ R+M:=norm_sub_le_of_le (by simpa using q i) (hM z (by simpa using z1))
  simp [indicator,z1,z2]
lemma aene (i j:Fin (n+1)): ∀ᵐ x:Cf n,i≠j→x i≠x j := by
  by_cases h:i=j
  --> h : i = j
  · simp [h]
  --> h : ¬i = j
  let L:Cf n→ₗ[ℝ]Space:=(LinearMap.proj i:Cf n→ₗ[ℝ]Space)-(LinearMap.proj j:Cf n→ₗ[ℝ]Space)
  have:=Measure.addHaar_submodule volume L.ker fun e=>by
    --> e : L.ker = ⊤  ⊢ False
    have:(Pi.single j (ee 0):Cf n)∈L.ker:=by rw [e]; /-> ⊢ Pi.single j (ee 0) ∈ ⊤ -/ trivial
    simp [L,h,ee] at this
  --> this : volume ↑L.ker = 0
  filter_upwards [measure_eq_zero_iff_ae_notMem.1 this] with x m _
  --> x : Cf n;  m : x ∉ ↑L.ker;  a✝ : i ≠ j
  simpa [L,sub_eq_zero] using m
def pj (f:Space→ℝ) (ψ:Cf n→ℝ) (i:Fin (n+1)) (x:Cf n):ℝ := f (x i)*∫ y,f y*ψ (update x i y)
lemma pjB {f} {ψ:Cf n→ℝ} (h:BC f) (k:BC ψ) (i): BC (pj f ψ i) := by
  have I:=h.i.1
  --> I : Integrable f volume
  obtain ⟨m,⟨C,b⟩,R,r⟩:=h; obtain ⟨m',⟨D,d⟩,S,s⟩:=k
  --> m : Measurable f;  C : ℝ;  b : ∀ (x : Space), ‖f x‖ ≤ C;  R : ℝ;  r : ∀ (x : Space), R < ‖x‖ → f x = 0
  --> m' : Measurable ψ;  D : ℝ;  d : ∀ (x : Cf n), ‖ψ x‖ ≤ D;  S : ℝ;  s : ∀ (x : Cf n), S < ‖x‖ → ψ x = 0
  refine ⟨(m.comp (measurable_pi_apply i)).mul (StronglyMeasurable.integral_prod_right (f:=fun x y=>f y*ψ (update x i y)) (Measurable.stronglyMeasurable (by unfold uncurry; fun_prop))).measurable,⟨_,fun x=>norm_mul_le_of_le (b _) (norm_integral_le_of_norm_le (I.norm.mul_const D) (.of_forall fun y=>norm_mul_le_of_le le_rfl (d _)))⟩,max R S,fun x l=>?_⟩
  --> x : Cf n;  l : max R S < ‖x‖  ⊢ pj f ψ i x = 0
  obtain ⟨j,l⟩:∃j,max R S<‖x j‖:=by contrapose! l; /-> l : ∀ (j : Fin (n + 1)), ‖x j‖ ≤ max R S  ⊢ ‖x‖ ≤ max R S -/ exact (pi_norm_le_iff_of_nonempty _).2 l
  rw [max_lt_iff] at l
  --> l : R < ‖x j‖ ∧ S < ‖x j‖
  by_cases e:j=i
  --> e : j = i
  · simp [pj,←e,r _ l.1]
  --> e : ¬j = i
  have y:∀y,ψ (update x i y)=0:=fun y=>s _ (l.2.trans_le (by simpa [e] using norm_le_pi_norm (update x i y) j))
  simp [pj,y]
lemma pjS (f) (ψ:Cf n→ℝ) (i x): ∫ y,pj f ψ i (update x i y)*ψ (update x i y)=(∫ y,f y*ψ (update x i y))^2 := by
  simp only [pj,update_self,update_idem]; rw [sq,←integral_mul_const]; congr 1; ext; /-> x✝ : Space  ⊢ (f x✝ * ∫ (y : Space), f y * ψ (update x i y)) * ψ (update x i x✝) = f x✝ * ψ (update x i x✝) * ∫ (y : Space), f y * ψ (update x i y) -/ ring
lemma pauli {f} {ψ:Cf n→ℝ} (h:BC f) (k:BC ψ) (o:∫ x,ψ x^2=1) (s:Finset (Fin (n+1))) (P:∀i∈s,∀j∈s,i≠j→∀x,ψ (x∘Equiv.swap i j)= -ψ x): ∑ i∈s,∫ x,pj f ψ i x*ψ x≤∫ y,f y^2 := by
  have B:=pjB h k
  --> B : ∀ (i : Fin (n + 1)), BC (pj f ψ i)
  have D i:∫ x,pj f ψ i x*pj f ψ i x≤(∫ y,f y^2)*∫ x,pj f ψ i x*ψ x:=((B i).mul (B i)).i.sl (((B i).mul k).i.mul _) i fun x=>by
    --> i : Fin (n + 1);  x : Fin (n + 1) → Space
    --> ⊢ ∫ (y : Space), pj f ψ i (update x i y) * pj f ψ i (update x i y) ≤ ∫ (y : Space), (∫ (y : Space), f y ^ 2) * (pj f ψ i (update x i y) * ψ (update x i y))
    rw [integral_const_mul,pjS,←integral_mul_const]; apply le_of_eq; congr 1; ext; simp [pj]; /-> x✝ : Space  ⊢ (f x✝ * ∫ (y : Space), f y * ψ (update x i y)) * (f x✝ * ∫ (y : Space), f y * ψ (update x i y)) = f x✝ ^ 2 * (∫ (y : Space), f y * ψ (update x i y)) ^ 2 -/ ring
  have O i (a:i∈s) j (b:j∈s) (e:j≠i):∫ x,pj f ψ i x*pj f ψ j x=0 := by
    have z x:∫ y,f y*∫ t,f t*ψ (update (update x j y) i t)=0 := by
      obtain ⟨C,c⟩:=k.b; have m:=k.m
      --> C : ℝ;  c : ∀ (x : Cf n), ‖ψ x‖ ≤ C;  m : Measurable ψ
      have w:=integral_integral_swap (f:=fun y t=>f y*f t*ψ (update (update x j y) i t)) ((h.i.1.mul_prod h.i.1).mul_bdd (g:=fun p:Space×Space=>ψ (update (update x j p.1) i p.2)) (Measurable.aestronglyMeasurable (by fun_prop)) (.of_forall fun p=>c (update (update x j p.1) i p.2)))
      --> w : ∫ (x_1 : Space), ∫ (y : Space), f x_1 * f y * ψ (update (update x j x_1) i y) ∂volume ∂volume = ∫ (y : Space), ∫ (x_1 : Space), f x_1 * f y * ψ (update (update x j x_1) i y) ∂volume ∂volume
      have v y t:f y*f t*ψ (update (update x j y) i t)= -(f t*f y*ψ (update (update x j t) i y)) := by
        rw [←mul_neg,←P i a j b e.symm,mul_comm (f y)]; congr 2; funext l; simp only [comp,update_apply,Equiv.swap_apply_def]; /-> l : Fin (n + 1)  ⊢ (if l = i then t else if l = j then y else x l) = if (if l = i then j else if l = j then i else l) = i then y else if (if l = i then j else if l = j then i else l) = j then t else x (if l = i then j else if l = j then i else l) -/ split_ifs <;> first | rfl | (exfalso; omega)
      conv_rhs at w=>enter [2,t,2,y]; rw [v]
      --> w : … = ∫ (t : Space), ∫ (y : Space), -(f t * f y * ψ (update (update x j t) i y)) ∂volume ∂volume
      simp only [integral_neg,mul_assoc,integral_const_mul] at w; /-> w : ∫ (x_1 : Space), f x_1 * ∫ (a : Space), f a * ψ (update (update x j x_1) i a) ∂volume ∂volume = -∫ (x_1 : Space), f x_1 * ∫ (a : Space), f a * ψ (update (update x j x_1) i a) ∂volume ∂volume -/ linarith
    have z' x:∫ y,pj f ψ i (update x j y)*pj f ψ j (update x j y)=0 := by
      rw [←mul_zero (f (x i)*∫ t,f t*ψ (update x j t)),←z x]
      --> ⊢ … = (f (x i) * ∫ (t : Space), f t * ψ (update x j t)) * ∫ (y : Space), f y * ∫ (t : Space), f t * ψ (update (update x j y) i t)
      conv_rhs=>rw [←integral_const_mul]
      --> ⊢ … = ∫ (a : Space), … * (f a * ∫ (t : Space), f t * ψ (update (update x j a) i t))
      congr 1; ext y; simp [pj,e.symm]; /-> y : Space  ⊢ (f (x i) * ∫ (y_1 : Space), f y_1 * ψ (update (update x j y) i y_1)) * (f y * ∫ (y : Space), f y * ψ (update x j y)) = (f (x i) * ∫ (y : Space), f y * ψ (update x j y)) * (f y * ∫ (y_1 : Space), f y_1 * ψ (update (update x j y) i y_1)) -/ ring
    rw [←(((B i).mul (B j)).i.ins j).2]
    --> ⊢ ∫ (x : Fin n → Space), (fun z => ∫ (y : Space), pj f ψ i (j.insertNth y z) * pj f ψ j (j.insertNth y z)) x = 0
    exact integral_eq_zero_of_ae (.of_forall fun t=>by simpa using z' (j.insertNth 0 t))
  refine le_of_forall_gt_imp_ge_of_dense fun t l=>?_
  --> t : ℝ;  l : ∫ (y : Space), f y ^ 2 < t  ⊢ ∑ i ∈ s, ∫ (x : Cf n), pj f ψ i x * ψ x ≤ t
  have t0:0< t:=lt_of_le_of_lt (by positivity) l
  have H:=(((k.sq.i.mul (t^2)).sub ((HI.sum s fun i _=>((B i).mul k).i).mul (2*t))).add (HI.sum s fun i _=>HI.sum s fun j _=>((B i).mul (B j)).i)).pos fun x=>by
    --> x : Cf n
    --> ⊢ 0 ≤ t ^ 2 * ψ x ^ 2 - 2 * t * ∑ i ∈ s, pj f ψ i x * ψ x + ∑ i ∈ s, ∑ i_1 ∈ s, pj f ψ i x * pj f ψ i_1 x
    rw [←Finset.sum_mul_sum,←Finset.sum_mul]; /-> ⊢ 0 ≤ t ^ 2 * ψ x ^ 2 - 2 * t * ((∑ i ∈ s, pj f ψ i x) * ψ x) + (∑ i ∈ s, pj f ψ i x) * ∑ j ∈ s, pj f ψ j x -/ nlinarith [sq_nonneg (t*ψ x-∑ i∈s,pj f ψ i x)]
  --> H : 0 ≤ ((t ^ 2 * ∫ (x : Cf n), ψ x ^ 2) - 2 * t * ∑ i ∈ s, ∫ (x : Cf n), pj f ψ i x * ψ x) + ∑ i ∈ s, ∑ i_1 ∈ s, ∫ (x : Cf n), pj f ψ i x * pj f ψ i_1 x
  have K:=Finset.sum_le_sum fun i a=>(Finset.sum_eq_single_of_mem i a (O i a)).trans_le (D i)
  --> K : ∑ i ∈ s, ∑ x ∈ s, ∫ (x_1 : Cf n), pj f ψ i x_1 * pj f ψ x x_1 ≤ ∑ i ∈ s, (∫ (y : Space), f y ^ 2) * ∫ (x : Cf n), pj f ψ i x * ψ x
  rw [←Finset.mul_sum] at K; rw [o] at H
  --> H : 0 ≤ (t ^ 2 * 1 - …) + …
  --> K : … ≤ (∫ (y : Space), f y ^ 2) * ∑ i ∈ s, ∫ (x : Cf n), pj f ψ i x * ψ x
  by_contra! c
  --> c : t < ∑ i ∈ s, ∫ (x : Cf n), pj f ψ i x * ψ x  ⊢ False
  nlinarith [mul_pos t0 (sub_pos.2 c),mul_pos (t0.trans c) (sub_pos.2 l)]
lemma pauli2 {f} {ψ:Cf n→ℝ} (h:BC f) (k:BC ψ) (o:∫ x,ψ x^2=1) {up} (P:Pauli up ψ): ∑ i,∫ x,pj f ψ i x*ψ x≤2*∫ y,f y^2 := by
  rw [←Finset.sum_filter_add_sum_filter_not _ (fun i:Fin (n+1)=>i.1< up),two_mul]
  --> ⊢ (∑ x with ↑x < up, ∫ (x_1 : Cf n), pj f ψ x x_1 * ψ x_1) + ∑ x with ¬↑x < up, ∫ (x_1 : Cf n), pj f ψ x x_1 * ψ x_1 ≤ (∫ (y : Space), f y ^ 2) + ∫ (y : Space), f y ^ 2
  apply add_le_add <;> refine pauli h k o _ fun i a j b e=>P i j e ?_ <;> simp at a b <;> omega
end
end
noncomputable section
open MeasureTheory Real Finset
section
variable {N:ℕ}
def dir (i:Fin N) (k:Fin 3):Fin N→Space := Pi.single i (EuclideanSpace.single k 1)
open Filter Topology in
lemma cutoff (up nu) {ψ:(Fin N→Space)→ℝ} (c:ContDiff ℝ (⊤:ℕ∞) ψ) (P:Pauli up ψ) {M T V B:ℝ} (M0:0< M) (hM:HI volume (fun x=>ψ x^2) M)
    (hT:HI volume (kinetic (fun _=>1) ψ) T) (hV:HI volume (fun x=>(molecule N up nu).potential x*ψ x^2) V) (l:T+V< M*B):
    ∃φ,(molecule N up nu).IsState φ ∧ (molecule N up nu).energy φ< B := by
  let b:ContDiffBump (0:Space):=⟨1,2,one_pos,one_lt_two⟩
  obtain ⟨χ,c1,s,z,p⟩:∃χ:(Fin N→Space)→ℝ,ContDiff ℝ (⊤:ℕ∞) χ∧HasCompactSupport χ∧χ 0=1∧∀x (σ:Equiv.Perm (Fin N)),χ (x∘σ)=χ x := by
    refine ⟨fun x=>∏ i,b (x i),contDiff_prod fun i _=>b.contDiff.comp (contDiff_apply ℝ _ i),.intro (isCompact_univ_pi fun _=>b.hasCompactSupport) fun x h=>?_,?_,fun x σ=>Equiv.prod_comp σ (fun i=>b (x i))⟩
    --> x : Fin N → Space;  h : x ∉ Set.univ.pi fun x => tsupport ↑b  ⊢ ∏ i, ↑b (x i) = 0
    · simp only [Set.mem_univ_pi,not_forall] at h; obtain ⟨i,h⟩:=h
      --> i : Fin N;  h : x i ∉ tsupport ↑b
      exact prod_eq_zero (mem_univ i) (image_eq_zero_of_notMem_tsupport h)
    --> ⊢ (fun x => ∏ i, ↑b (x i)) 0 = 1
    · simp [b.one_of_mem_closedBall (x:=0) (by simp [b])]
  have cc:=c.continuous; have cd:=c.continuous_fderiv (by simp); have c2:=c1.continuous; have c3:=c1.continuous_fderiv (by simp)
  --> cc : Continuous ψ;  cd : Continuous (fderiv ℝ ψ);  c2 : Continuous χ;  c3 : Continuous (fderiv ℝ χ)
  have lim {g f:(Fin N→Space)→ℝ} (cg:Continuous g) (sg:HasCompactSupport g) (i:Integrable f):∃a:ℝ→ℝ,Continuous a∧∀t,HI volume (fun x=>g (t•x)*f x) (a t) := by
    obtain ⟨C,h⟩:=cg.bounded_above_of_compact_support sg
    --> C : ℝ;  h : ∀ (x : Fin N → Space), ‖g x‖ ≤ C
    have j (t:ℝ):Integrable fun x=>g (t•x)*f x:=i.bdd_mul (Continuous.aestronglyMeasurable (by fun_prop)) (.of_forall fun _=>h _)
    exact ⟨_,continuous_of_dominated (fun t=>(j t).1) (fun t=>.of_forall fun x=>norm_mul_le_of_le (h _) le_rfl) (i.norm.const_mul C) (.of_forall fun x=>by fun_prop),fun t=>.of (j t)⟩
  have I i k:Integrable fun x=>ψ x*fderiv ℝ ψ x (dir i k) := by
    refine (hM.add hT).1.mono' (Continuous.aestronglyMeasurable (by fun_prop)) (.of_forall fun x=>?_)
    --> x : Fin N → Space  ⊢ ‖ψ x * (fderiv ℝ ψ x) (dir i k)‖ ≤ ψ x ^ 2 + kinetic (fun x => 1) ψ x
    have:fderiv ℝ ψ x (dir i k)^2/(2*1)≤ kinetic (fun _=>1) ψ x:=
      (single_le_sum (f:=fun k=>fderiv ℝ ψ x (dir i k)^2/(2*1)) (fun _ _=>by positivity) (mem_univ k)).trans (single_le_sum (f:=fun i=>∑ k,fderiv ℝ ψ x (dir i k)^2/(2*1)) (fun _ _=>by positivity) (mem_univ i))
    --> this : (fderiv ℝ ψ x) (dir i k) ^ 2 / (2 * 1) ≤ kinetic (fun x => 1) ψ x
    refine abs_le.2 ⟨?_,?_⟩ <;> nlinarith [sq_nonneg (ψ x),sq_nonneg (ψ x-fderiv ℝ ψ x (dir i k)),sq_nonneg (ψ x+fderiv ℝ ψ x (dir i k))]
  obtain ⟨m,cm,hm⟩:=lim (c2.mul c2) s.mul_left hM.1
  --> m : ℝ → ℝ;  cm : Continuous m;  hm : ∀ (t : ℝ), HI volume (fun x => (χ * χ) (t • x) * ψ x ^ 2) (m t)
  obtain ⟨e,ce,he⟩:=lim (c2.mul c2) s.mul_left (hT.add hV).1
  --> e : ℝ → ℝ;  ce : Continuous e
  --> he : ∀ (t : ℝ), HI volume (fun x => (χ * χ) (t • x) * (kinetic (fun x => 1) ψ x + (molecule N up nu).potential x * ψ x ^ 2)) (e t)
  have c4 i k:Continuous fun x=>fderiv ℝ χ x (dir i k):=by fun_prop
  choose f cf hf using fun i k=>lim ((c4 i k).mul c2) s.mul_left (I i k)
  --> f : Fin N → Fin 3 → ℝ → ℝ;  cf : ∀ (i : Fin N) (k : Fin 3), Continuous (f i k)
  --> hf : ∀ (i : Fin N) (k : Fin 3) (t : ℝ), HI volume (fun x => ((fun x => (fderiv ℝ χ x) (dir i k)) * χ) (t • x) * (ψ x * (fderiv ℝ ψ x) (dir i k))) (f i k t)
  choose g cg hg using fun i k=>lim ((c4 i k).mul (c4 i k)) (s.fderiv_apply ℝ (dir i k)).mul_left hM.1
  --> g : Fin N → Fin 3 → ℝ → ℝ;  cg : ∀ (i : Fin N) (k : Fin 3), Continuous (g i k)
  --> hg : ∀ (i : Fin N) (k : Fin 3) (t : ℝ), HI volume (fun x => ((fun x => (fderiv ℝ χ x) (dir i k)) * fun x => (fderiv ℝ χ x) (dir i k)) (t • x) * ψ x ^ 2) (g i k t)
  have m0:=(hm 0).eq hM (by simp [z])
  --> m0 : m 0 = M
  have e0:=(he 0).eq (hT.add hV) (by simp [z])
  --> e0 : e 0 = T + V
  obtain ⟨t,⟨t1,t2⟩,(t0:t≠0)⟩:=((((ContinuousAt.eventually_lt (x₀:=(0:ℝ)) (f:=fun _=>0) continuousAt_const cm.continuousAt (by rwa [m0])).and
    (ContinuousAt.eventually_lt (f:=fun t=>e t+∑ i,∑ k,(t*f i k t+t^2/2*g i k t)) (g:=fun t=>m t*B) (Continuous.continuousAt (by fun_prop)) (by fun_prop) (by simpa [m0,e0] using l))).filter_mono (nhdsWithin_le_nhds (s:={0}ᶜ))).and self_mem_nhdsWithin).exists
  --> t : ℝ;  t0 : t ≠ 0;  t1 : 0 < m t;  t2 : e t + ∑ i, ∑ k, (t * f i k t + t ^ 2 / 2 * g i k t) < m t * B
  have q:(√(m t))⁻¹^2=(m t)⁻¹:=by rw [inv_pow,sq_sqrt t1.le]
  generalize (√(m t))⁻¹=a at q
  --> a : ℝ;  q : a ^ 2 = (m t)⁻¹
  refine ⟨fun x=>a*(χ (t•x)*ψ x),⟨by fun_prop,((s.comp_smul t0).mul_right).mul_left,fun i j n h x=>?_,(((hm t).mul (a^2)).cg (fun x=>by simp only [Pi.mul_apply]; ring) (by rw [q]; field_simp)).2⟩,?_⟩
  --> i j : Fin N;  n : i ≠ j;  h : ↑i < up ↔ ↑j < up;  x : Fin N → Space
  --> ⊢ (fun x => a * (χ (t • x) * ψ x)) (x ∘ ⇑(Equiv.swap i j)) = -(fun x => a * (χ (t • x) * ψ x)) x
  · change a*(χ ((t•x)∘Equiv.swap i j)*_)=_
    --> ⊢ a * (χ ((t • x) ∘ ⇑(Equiv.swap i j)) * ψ (x ∘ ⇑(Equiv.swap i j))) = -(fun x => a * (χ (t • x) * ψ x)) x
    rw [p,P i j n h]; /-> ⊢ a * (χ (t • x) * -ψ x) = -(fun x => a * (χ (t • x) * ψ x)) x -/ ring
  --> ⊢ ((molecule N up nu).energy fun x => a * (χ (t • x) * ψ x)) < B
  rw [←inv_mul_lt_iff₀ t1,←q] at t2
  --> t2 : a ^ 2 * (e t + ∑ i, ∑ k, (t * f i k t + t ^ 2 / 2 * g i k t)) < B
  refine lt_of_eq_of_lt ((((he t).add (HI.all fun i=>HI.all fun k=>((hf i k t).mul t).add ((hg i k t).mul (t^2/2)))).mul (a^2)).cg (fun x=>?_) rfl).2 t2
  --> x : Fin N → Space  ⊢ (long)
  have d:HasFDerivAt (fun x=>a*(χ (t•x)*ψ x)) _ x:=(((c1.differentiable (by simp) _).hasFDerivAt.comp x ((hasFDerivAt_id x).const_smul t)).mul (c.differentiable (by simp) x).hasFDerivAt).const_mul a
  --> d : HasFDerivAt (fun x => a * (χ (t • x) * ψ x)) (a • ((χ ∘ (t • id)) x • fderiv ℝ ψ x + ψ x • fderiv ℝ χ ((t • id) x) ∘SL (t • ContinuousLinearMap.id ℝ (Fin N → Space)))) x
  --> ⊢ (long)
  have K:kinetic (molecule N up nu).mass (fun x=>a*(χ (t•x)*ψ x)) x=a^2*(χ (t•x)^2*kinetic (fun _=>1) ψ x+∑ i,∑ k,(t*(fderiv ℝ χ (t•x) (dir i k)*χ (t•x)*(ψ x*fderiv ℝ ψ x (dir i k)))+t^2/2*(fderiv ℝ χ (t•x) (dir i k)*fderiv ℝ χ (t•x) (dir i k)*ψ x^2))) := by
    simp only [kinetic,d.fderiv,mul_sum,←sum_add_distrib]; congr! 2; simp [molecule,dir]; /-> x✝¹ : Fin N;  a✝¹ : x✝¹ ∈ univ;  x✝ : Fin 3;  a✝ : x✝ ∈ univ  ⊢ (long) -/ ring
  --> K : kinetic (molecule N up nu).mass (fun x => a * (χ (t • x) * ψ x)) x = a ^ 2 * (χ (t • x) ^ 2 * kinetic (fun x => 1) ψ x + ∑ i, ∑ k, (t * ((fderiv ℝ χ (t • x)) (dir i k) * χ (t • x) * (ψ x * (fderiv ℝ ψ x) (dir i k))) + t ^ 2 / 2 * ((fderiv ℝ χ (t • x)) (dir i k) * (fderiv ℝ χ (t • x)) (dir i k) * ψ x ^ 2)))
  --> ⊢ (long)
  simp only [K,Pi.mul_apply]; ring
lemma prodH {f:Fin N→Space→ℝ} {a:Fin N→ℝ} (h:∀i,HI volume (f i) (a i)): HI volume (fun x:Fin N→Space=>∏ i,f i (x i)) (∏ i,a i) := …  -- left out, as it's much like another proof
lemma prod1 {f:Fin N→Space→ℝ} {a:Fin N→ℝ} (h:∀i,HI volume (f i) (a i)) (i) {g:Space→ℝ} {b} (k:HI volume g b): HI volume (fun x:Fin N→Space=>g (x i)*∏ j∈univ.erase i,f j (x j)) (b*∏ j∈univ.erase i,a j) := by
  refine (prodH (f:=fun j=>if j=i then g else f j) (a:=fun j=>if j=i then b else a j) fun j=>by split_ifs; exacts [k,h j]).cg (fun x=>?_) ?_ <;>
    rw [←mul_prod_erase _ _ (mem_univ i),if_pos rfl] <;> congr 1 <;> exact prod_congr rfl fun j m=>by rw [if_neg (ne_of_mem_erase m)]
lemma prod2 {n:ℕ} {f:Fin (n+2)→Space→ℝ} {a:Fin (n+2)→ℝ} (h:∀i,HI volume (f i) (a i)) {i j} (ne:j≠i) {g:Space×Space→ℝ} {b} (k:HI (volume.prod volume) g b): HI volume (fun x:Fin (n+2)→Space=>g (x i,x j)*∏ l∈(univ.erase i).erase j,f l (x l)) (b*∏ l∈(univ.erase i).erase j,a l) := by
  obtain ⟨j,rfl⟩:=Fin.exists_succAbove_eq ne
  --> j : Fin (n + 1);  ne : i.succAbove j ≠ i
  --> ⊢ HI volume (fun x => g (x i, x (i.succAbove j)) * ∏ l ∈ (univ.erase i).erase (i.succAbove j), f l (x l)) (b * ∏ l ∈ (univ.erase i).erase (i.succAbove j), a l)
  have e (a:Fin (n+2)→ℝ):∏ l∈(univ.erase i).erase (i.succAbove j),a l=∏ l,a (i.succAbove (j.succAbove l)) := by
    rw [←compl_singleton,←Fin.image_succAbove_univ,←image_erase Fin.succAbove_right_injective,prod_image Fin.succAbove_right_injective.injOn,←compl_singleton,←Fin.image_succAbove_univ,prod_image Fin.succAbove_right_injective.injOn]
  simp only [e]
  --> ⊢ HI volume (fun x => g (x i, x (i.succAbove j)) * ∏ l, f (i.succAbove (j.succAbove l)) (x (i.succAbove (j.succAbove l)))) (b * ∏ l, a (i.succAbove (j.succAbove l)))
  have p:=prodH fun l=>h (i.succAbove (j.succAbove l))
  --> p : HI volume (fun x => ∏ i_1, f (i.succAbove (j.succAbove i_1)) (x i_1)) (∏ i_1, a (i.succAbove (j.succAbove i_1)))
  let E:=(MeasurableEquiv.piFinSuccAbove (fun _=>Space) i).trans (((MeasurableEquiv.refl Space).prodCongr (MeasurableEquiv.piFinSuccAbove (fun _=>Space) j)).trans MeasurableEquiv.prodAssoc.symm)
  have m:MeasurePreserving E volume ((volume.prod volume).prod volume):=((measurePreserving_prodAssoc volume volume volume).symm.comp ((MeasurePreserving.id volume).prod (volume_preserving_piFinSuccAbove (fun _=>Space) j))).comp (volume_preserving_piFinSuccAbove (fun _=>Space) i)
  have I:=k.1.mul_prod p.1
  --> I : Integrable (fun z => g z.1 * ∏ i_1, f (i.succAbove (j.succAbove i_1)) (z.2 i_1)) ((volume.prod volume).prod volume)
  exact HI.cg ⟨m.integrable_comp_of_integrable I,(m.integral_comp' (fun z=>g z.1*∏ l,f (i.succAbove (j.succAbove l)) (z.2 l))).trans (integral_prod_mul g (fun z:Fin n→Space=>∏ l,f (i.succAbove (j.succAbove l)) (z l)))⟩ (fun _=>rfl) (by rw [k.2,p.2])
open Equiv
def sg' (up:ℕ) (σ:Perm (Fin N)):ℝ := if ∀i,((σ i).1< up↔i.1< up) then ((Perm.sign σ:ℤ):ℝ) else 0
variable (up:ℕ)
lemma sgn {σ:Perm (Fin N)} (h:sg' up σ≠0) (i): (σ i).1< up↔i.1< up := by
  unfold sg' at h; split_ifs at h with k; exacts [k i,(h rfl).elim]
lemma sgs (σ:Perm (Fin N)) {i j:Fin N} (n:i≠j) (h:i.1< up↔j.1< up): sg' up (σ*Equiv.swap i j)= -sg' up σ := by
  have e k:(Equiv.swap i j k).1< up↔k.1< up:=by rw [swap_apply_def]; grind
  have:(∀k,((σ*Equiv.swap i j) k).1< up↔k.1< up)↔∀k,(σ k).1< up↔k.1< up:=(Equiv.swap i j).forall_congr fun k=>by rw [e]; rfl
  simp only [sg',this]; split_ifs <;> simp [n]
def sla (φ:Fin N→Space→ℝ) (x:Fin N→Space):ℝ := ∑ σ:Perm (Fin N),sg' up σ*∏ i,φ (σ i) (x i)
def sM (N:ℕ):ℝ := ∑ σ:Perm (Fin N),sg' up σ^2
lemma sM0: 0< sM up N := sum_pos' (fun _ _=>sq_nonneg _) ⟨1,mem_univ _,by simp [sg']⟩
lemma slaP (φ:Fin N→Space→ℝ): Pauli up (sla up φ) := fun i j n h x=>by
  --> ⊢ sla up φ (x ∘ ⇑(swap i j)) = -sla up φ x
  unfold sla
  --> ⊢ ∑ σ, sg' up σ * ∏ i_1, φ (σ i_1) ((x ∘ ⇑(swap i j)) i_1) = -∑ σ, sg' up σ * ∏ i, φ (σ i) (x i)
  rw [←Equiv.sum_comp (Equiv.mulRight (Equiv.swap i j)),←sum_neg_distrib]
  --> ⊢ ∑ i_1, sg' up ((Equiv.mulRight (swap i j)) i_1) * ∏ i_2, φ (((Equiv.mulRight (swap i j)) i_1) i_2) ((x ∘ ⇑(swap i j)) i_2) = ∑ x_1, -(sg' up x_1 * ∏ i, φ (x_1 i) (x i))
  refine sum_congr rfl fun σ _=>?_
  --> σ : Perm (Fin N);  x✝ : σ ∈ univ
  --> ⊢ sg' up ((Equiv.mulRight (swap i j)) σ) * ∏ i_1, φ (((Equiv.mulRight (swap i j)) σ) i_1) ((x ∘ ⇑(swap i j)) i_1) = -(sg' up σ * ∏ i, φ (σ i) (x i))
  simp only [coe_mulRight,sgs up σ n h,neg_mul]
  --> ⊢ -(sg' up σ * ∏ i_1, φ ((σ * swap i j) i_1) ((x ∘ ⇑(swap i j)) i_1)) = -(sg' up σ * ∏ i, φ (σ i) (x i))
  rw [←Equiv.prod_comp (Equiv.swap i j) (fun k=>φ (σ k) (x k))]; /-> ⊢ … = -(sg' up σ * ∏ i_1, φ (σ ((swap i j) i_1)) (x ((swap i j) i_1))) -/ rfl
lemma dbl {F:Perm (Fin N)→Perm (Fin N)→(Fin N→Space)→ℝ} {a:Perm (Fin N)→Perm (Fin N)→ℝ} (h:∀σ τ,(∀i,(σ i).1< up↔(τ i).1< up)→HI volume (F σ τ) (a σ τ)): HI volume (fun x=>∑ σ,∑ τ,sg' up σ*sg' up τ*F σ τ x) (∑ σ,∑ τ,sg' up σ*sg' up τ*a σ τ) := by
  refine HI.all fun σ=>HI.all fun τ=>?_
  --> σ τ : Perm (Fin N)
  --> ⊢ HI volume (fun x => sg' up σ * sg' up τ * F σ τ x) (sg' up σ * sg' up τ * a σ τ)
  by_cases z:sg' up σ*sg' up τ=0
  --> z : sg' up σ * sg' up τ = 0
  · rw [z]; /-> ⊢ HI volume (fun x => 0 * F σ τ x) (0 * a σ τ) -/ simp [HI]
  --> z : ¬sg' up σ * sg' up τ = 0
  exact (h σ τ fun i=>by rw [sgn up (left_ne_zero_of_mul z),sgn up (right_ne_zero_of_mul z)]).mul _
lemma agree2 (σ τ:Perm (Fin N)) (i j): (∀l∈(univ.erase i).erase j,σ l=τ l)↔τ=σ∨τ=σ*Equiv.swap i j := …  -- left out, as it's proved elsewhere
lemma agree1 (σ τ:Perm (Fin N)) (i): (∀l∈univ.erase i,σ l=τ l)↔τ=σ := by simpa [←Perm.one_def] using agree2 σ τ i i
def ON (φ:Fin N→Space→ℝ):Prop := ∀i j:Fin N,(i.1< up↔j.1< up)→HI volume (fun x=>φ i x*φ j x) (if i=j then 1 else 0)
variable {up} {φ:Fin N→Space→ℝ}
lemma sla0 (o:ON up φ): HI volume (fun x=>sla up φ x^2) (sM up N) := by
  refine (dbl up fun σ τ h=>prodH fun i=>o _ _ (h i)).cg (fun x=>?_) ?_
  --> x : Fin N → Space
  --> ⊢ ∑ σ, ∑ τ, sg' up σ * sg' up τ * ∏ i, φ (σ i) (x i) * φ (τ i) (x i) = sla up φ x ^ 2
  · rw [sq,sla,sum_mul_sum]; congr! 2; rw [prod_mul_distrib]; /-> x✝¹ : Perm (Fin N);  a✝¹ : x✝¹ ∈ univ;  x✝ : Perm (Fin N);  a✝ : x✝ ∈ univ  ⊢ sg' up x✝¹ * sg' up x✝ * ((∏ x_1, φ (x✝¹ x_1) (x x_1)) * ∏ x_1, φ (x✝ x_1) (x x_1)) = (sg' up x✝¹ * ∏ i, φ (x✝¹ i) (x i)) * (sg' up x✝ * ∏ i, φ (x✝ i) (x i)) -/ ring
  --> ⊢ (∑ σ, ∑ τ, sg' up σ * sg' up τ * ∏ i, if σ i = τ i then 1 else 0) = sM up N
  · simp [prod_boole,←Equiv.ext_iff,sM,sq]
lemma sla1 (o:ON up φ) {g:Fin N→Fin N→Space→ℝ} {a:Fin N→Fin N→ℝ} (k:∀i j,HI volume (g i j) (a i j)):
    HI volume (fun x:Fin N→Space=>∑ i,∑ σ,∑ τ,sg' up σ*sg' up τ*(g (σ i) (τ i) (x i)*∏ j∈univ.erase i,φ (σ j) (x j)*φ (τ j) (x j))) (sM up N*∑ i,a i i) := by
  refine (HI.all fun i=>dbl up fun σ τ h=>prod1 (fun i=>o _ _ (h i)) i (k (σ i) (τ i))).cg (fun _=>rfl) ?_
  --> ⊢ ∑ i, ∑ σ, ∑ τ, sg' up σ * sg' up τ * (a (σ i) (τ i) * ∏ j ∈ univ.erase i, if σ j = τ j then 1 else 0) = sM up N * ∑ i, a i i
  simp only [prod_boole,agree1]; simp only [mul_ite,mul_one,mul_zero,sum_ite_eq',mem_univ,if_true]
  --> ⊢ ∑ x, ∑ x_1, sg' up x_1 * sg' up x_1 * a (x_1 x) (x_1 x) = sM up N * ∑ i, a i i
  rw [sum_comm,sM,sum_mul]; congr! 1 with σ; /-> σ : Perm (Fin N);  a✝ : σ ∈ univ  ⊢ ∑ x, sg' up σ * sg' up σ * a (σ x) (σ x) = sg' up σ ^ 2 * ∑ i, a i i -/ rw [←mul_sum,sq,Equiv.sum_comp σ (fun i=>a i i)]
lemma slaV (o:ON up φ) {V:Space→ℝ} {a:Fin N→Fin N→ℝ} (k:∀i j,HI volume (fun x=>φ i x*φ j x*V x) (a i j)): HI volume (fun x=>(∑ i,V (x i))*sla up φ x^2) (sM up N*∑ i,a i i) := by
  refine (sla1 o k).cg (fun x=>?_) rfl
  --> x : Fin N → Space
  --> ⊢ ∑ i, ∑ σ, ∑ τ, sg' up σ * sg' up τ * (φ (σ i) (x i) * φ (τ i) (x i) * V (x i) * ∏ j ∈ univ.erase i, φ (σ j) (x j) * φ (τ j) (x j)) = (∑ i, V (x i)) * sla up φ x ^ 2
  rw [sum_mul]; congr! 1 with i; rw [sq,sla,sum_mul_sum]; simp only [mul_sum,prod_mul_distrib,←mul_prod_erase univ _ (mem_univ i)]; congr! 2; /-> i : Fin N;  a✝² : i ∈ univ;  x✝¹ : Perm (Fin N);  a✝¹ : x✝¹ ∈ univ;  x✝ : Perm (Fin N);  a✝ : x✝ ∈ univ  ⊢ sg' up x✝¹ * sg' up x✝ * (φ (x✝¹ i) (x i) * φ (x✝ i) (x i) * V (x i) * ((∏ x_1 ∈ univ.erase i, φ (x✝¹ x_1) (x x_1)) * ∏ x_1 ∈ univ.erase i, φ (x✝ x_1) (x x_1))) = V (x i) * (sg' up x✝¹ * (φ (x✝¹ i) (x i) * ∏ i ∈ univ.erase i, φ (x✝¹ i) (x i)) * (sg' up x✝ * (φ (x✝ i) (x i) * ∏ i ∈ univ.erase i, φ (x✝ i) (x i)))) -/ ring
lemma slaC (c:∀i,ContDiff ℝ (⊤:ℕ∞) (φ i)): ContDiff ℝ (⊤:ℕ∞) (sla up φ) :=
  ContDiff.sum fun σ _=>contDiff_const.mul (contDiff_prod fun i _=>(c _).comp (contDiff_apply ℝ _ i))
lemma slaT (o:ON up φ) (c:∀i,ContDiff ℝ (⊤:ℕ∞) (φ i)) {g:Fin N→Fin 3→Space→ℝ} (d:∀i k x,HasDerivAt (fun t:ℝ=>φ i (x+t•EuclideanSpace.single k 1)) (g i k x) 0) {a:Fin N→Fin N→ℝ} (k:∀i j,HI volume (fun x=>∑ k,g i k x*g j k x/2) (a i j)): HI volume (kinetic (fun _=>1) (sla up φ)) (sM up N*∑ i,a i i) := by
  refine (sla1 o k).cg (fun x=>sum_congr rfl fun i _=>?_) rfl
  --> x : Fin N → Space;  i : Fin N;  x✝ : i ∈ univ
  --> ⊢ ∑ σ, ∑ τ, sg' up σ * sg' up τ * ((∑ k, g (σ i) k (x i) * g (τ i) k (x i) / 2) * ∏ j ∈ univ.erase i, φ (σ j) (x j) * φ (τ j) (x j)) = ∑ k, (fderiv ℝ (sla up φ) x) (Pi.single i (EuclideanSpace.single k 1)) ^ 2 / (2 * (fun x => 1) i)
  have e k:fderiv ℝ (sla up φ) x (dir i k)=∑ σ,sg' up σ*(g (σ i) k (x i)*∏ j∈univ.erase i,φ (σ j) (x j)) := by
    refine HasDerivAt.unique (((slaC c).differentiable (by simp) x).hasFDerivAt.hasLineDerivAt (dir i k)) (HasDerivAt.fun_sum fun σ _=>HasDerivAt.const_mul _ ?_)
    --> σ : Perm (Fin N);  x✝ : σ ∈ univ
    --> ⊢ HasDerivAt (fun t => ∏ i_1, φ (σ i_1) ((x + t • dir i k) i_1)) … 0
    refine ((d (σ i) k (x i)).mul_const _).congr_of_eventuallyEq (.of_forall fun t=>?_)
    --> t : ℝ
    --> ⊢ … t = (fun y => φ (σ i) (x i + y • EuclideanSpace.single k 1) * ∏ j ∈ univ.erase i, φ (σ j) (x j)) t
    beta_reduce; rw [←mul_prod_erase univ _ (mem_univ i)]; congr 1
    --> ⊢ φ (σ i) ((x + t • dir i k) i) = φ (σ i) (x i + t • EuclideanSpace.single k 1)
    · simp [dir]
    --> ⊢ ∏ x_1 ∈ univ.erase i, φ (σ x_1) ((x + t • dir i k) x_1) = ∏ j ∈ univ.erase i, φ (σ j) (x j)
    · exact prod_congr rfl fun j m=>by simp [dir,ne_of_mem_erase m]
  unfold dir at e
  --> e : ∀ (k : Fin 3), (fderiv ℝ (sla up φ) x) (Pi.single i (EuclideanSpace.single k 1)) = …
  simp only [e,sq,sum_mul_sum]; simp only [Fin.sum_univ_three,sum_div,←sum_add_distrib,prod_mul_distrib]; congr! 2; /-> x✝¹ : Perm (Fin N);  a✝¹ : x✝¹ ∈ univ;  x✝ : Perm (Fin N);  a✝ : x✝ ∈ univ  ⊢ (long) -/ ring
lemma halfs (f:Fin N→Fin N→ℝ) (s:∀i j,f i j=f j i) (z:∀i,f i i=0): ∑ i,∑ j∈Iio i,f i j=(∑ i,∑ j,f i j)/2 := by
  have:∑ i,∑ j,f i j=∑ i,∑ j,((if j< i then f i j else 0)+if i< j then f j i else 0) := by
    congr! 2 with i _ j; rcases lt_trichotomy i j with h|rfl|h
    · simp [h,h.not_gt,s i j]
    · simp [z]
    · simp [h,h.not_gt]
  simp only [this,sum_add_distrib]; rw [sum_comm (f:=fun i j=>if i< j then f j i else 0)]; simp only [←sum_filter,filter_gt_eq_Iio]; ring
lemma slaE {n} {φ:Fin (n+2)→Space→ℝ} (o:ON up φ) {a:Fin (n+2)→Fin (n+2)→Fin (n+2)→Fin (n+2)→ℝ} (k:∀i j k l,HI (volume.prod volume) (fun p:Space×Space=>φ i p.1*φ j p.1*(φ k p.2*φ l p.2)*(1/‖p.1-p.2‖)) (a i j k l)):
    HI volume (fun x=>(∑ i,∑ j∈Iio i,1/‖x i-x j‖)*sla up φ x^2) (sM up (n+2)*((∑ i,∑ j,(a i i j j-if (i.1< up↔j.1< up) then a i j j i else 0))/2)) := by
  have sy i j m l:a i j m l=a m l i j:=by
    rw [←(k i j m l).2,←(k m l i j).2,←integral_prod_swap]; congr 1; ext p; simp only [Prod.fst_swap,Prod.snd_swap,norm_sub_rev p.2]; /-> p : Space × Space  ⊢ φ i p.2 * φ j p.2 * (φ m p.1 * φ l p.1) * (1 / ‖p.1 - p.2‖) = φ m p.1 * φ l p.1 * (φ i p.2 * φ j p.2) * (1 / ‖p.1 - p.2‖) -/ ring
  let f (i j:Fin (n+2)):=a i i j j-if (i.1< up↔j.1< up) then a i j j i else 0
  have H i j (ne:j≠i):HI volume (fun x=>1/‖x i-x j‖*sla up φ x^2) (∑ σ,sg' up σ^2*f (σ i) (σ j)) := by
    refine (dbl up fun σ τ h=>prod2 (fun i=>o _ _ (h i)) ne (k (σ i) (τ i) (σ j) (τ j))).cg (fun x=>?_) (sum_congr rfl fun σ _=>?_)
    --> x : Fin (n + 2) → Space
    --> ⊢ ∑ σ, ∑ τ, sg' up σ * sg' up τ * (φ (σ i) (x i, x j).1 * φ (τ i) (x i, x j).1 * (φ (σ j) (x i, x j).2 * φ (τ j) (x i, x j).2) * (1 / ‖(x i, x j).1 - (x i, x j).2‖) * ∏ l ∈ (univ.erase i).erase j, φ (σ l) (x l) * φ (τ l) (x l)) = 1 / ‖x i - x j‖ * sla up φ x ^ 2
    · rw [sq,sla,sum_mul_sum]; simp only [mul_sum,prod_mul_distrib,←mul_prod_erase univ _ (mem_univ i),←mul_prod_erase (univ.erase i) _ (mem_erase.2 ⟨ne,mem_univ j⟩)]; congr! 2; /-> x✝¹ : Perm (Fin (n + 2));  a✝¹ : x✝¹ ∈ univ;  x✝ : Perm (Fin (n + 2));  a✝ : x✝ ∈ univ  ⊢ (long) -/ ring
    --> σ : Perm (Fin (n + 2));  x✝ : σ ∈ univ
    --> ⊢ ∑ τ, sg' up σ * sg' up τ * (a (σ i) (τ i) (σ j) (τ j) * ∏ l ∈ (univ.erase i).erase j, if σ l = τ l then 1 else 0) = sg' up σ ^ 2 * f (σ i) (σ j)
    by_cases z:sg' up σ=0
    --> z : sg' up σ = 0
    · simp [z]
    --> z : ¬sg' up σ = 0
    simp only [prod_boole,agree2]
    --> ⊢ ∑ x, sg' up σ * sg' up x * (a (σ i) (x i) (σ j) (x j) * if x = σ ∨ x = σ * swap i j then 1 else 0) = sg' up σ ^ 2 * f (σ i) (σ j)
    rw [Fintype.sum_eq_add σ (σ*Equiv.swap i j) (by simp [ne.symm]) (fun τ h=>by simp [h.1,h.2])]
    --> ⊢ sg' up σ * sg' up σ * (a (σ i) (σ i) (σ j) (σ j) * if σ = σ ∨ σ = σ * swap i j then 1 else 0) + sg' up σ * sg' up (σ * swap i j) * (a (σ i) ((σ * swap i j) i) (σ j) ((σ * swap i j) j) * if σ * swap i j = σ ∨ σ * swap i j = σ * swap i j then 1 else 0) = sg' up σ ^ 2 * f (σ i) (σ j)
    simp only [f,sgn up z,true_or,or_true,if_true,Perm.mul_apply,swap_apply_left,swap_apply_right]
    --> ⊢ sg' up σ * sg' up σ * (a (σ i) (σ i) (σ j) (σ j) * 1) + sg' up σ * sg' up (σ * swap i j) * (a (σ i) (σ j) (σ j) (σ i) * 1) = sg' up σ ^ 2 * (a (σ i) (σ i) (σ j) (σ j) - if ↑i < up ↔ ↑j < up then a (σ i) (σ j) (σ j) (σ i) else 0)
    split_ifs with h
    --> h : ↑i < up ↔ ↑j < up  ⊢ … = sg' up σ ^ 2 * (a (σ i) (σ i) (σ j) (σ j) - a (σ i) (σ j) (σ j) (σ i))
    · rw [sgs up σ ne.symm h]; /-> ⊢ … + sg' up σ * -sg' up σ * (a (σ i) (σ j) (σ j) (σ i) * 1) = … -/ ring
    --> h : ¬(↑i < up ↔ ↑j < up)  ⊢ … = sg' up σ ^ 2 * (a (σ i) (σ i) (σ j) (σ j) - 0)
    · have:sg' up (σ*Equiv.swap i j)=0:=by by_contra c; /-> c : ¬sg' up (σ * swap i j) = 0  ⊢ False -/ exact h (by simpa [sgn up z] using sgn up c j)
      rw [this]; /-> ⊢ … + sg' up σ * 0 * (a (σ i) (σ j) (σ j) (σ i) * 1) = … -/ ring
  refine (HI.all fun i=>HI.sum (Iio i) fun j m=>H i j (mem_Iio.1 m).ne).cg (fun x=>by simp only [sum_mul]) ?_
  --> ⊢ ∑ i, ∑ i_1 < i, ∑ σ, sg' up σ ^ 2 * f (σ i) (σ i_1) = sM up (n + 2) * …
  simp only [sum_comm (s:=Iio _)]; rw [sum_comm,sM,sum_mul]; refine sum_congr rfl fun σ _=>?_
  --> σ : Perm (Fin (n + 2));  x✝ : σ ∈ univ
  --> ⊢ ∑ x, ∑ x_1 < x, sg' up σ ^ 2 * f (σ x) (σ x_1) = sg' up σ ^ 2 * …
  simp only [←mul_sum]; rw [halfs _ (fun i j=>by simp only [f]; rw [sy,sy (σ i) (σ j)]; simp only [Iff.comm]) (by simp [f])]
  --> ⊢ sg' up σ ^ 2 * ((∑ i, ∑ j, f (σ i) (σ j)) / 2) = …
  congr 2; /-> ⊢ ∑ i, ∑ j, f (σ i) (σ j) = ∑ i, ∑ j, (a i i j j - if ↑i < up ↔ ↑j < up then a i j j i else 0) -/ exact Fintype.sum_equiv σ _ _ fun i=>Equiv.sum_comp σ (f (σ i))
end
open Numerics
def XX (A:ℕ):Space := !₂[X0 A,X1 A,X2 A]
lemma ddE (A) (x:Space): dd A (x 0) (x 1) (x 2)=‖x-XX A‖^2 := by rw [nsq]; /-> ⊢ dd A (x.ofLp 0) (x.ofLp 1) (x.ofLp 2) = (x - XX A).ofLp 0 ^ 2 + (x - XX A).ofLp 1 ^ 2 + (x - XX A).ofLp 2 ^ 2 -/ rfl
lemma nuE: nuclei=List.ofFn fun A:Fin 36=>(ZZ A,XX A) := by
  simp [nuclei,List.ofFn_succ,ZZ,XX,X0,X1,X2]
lemma nrE (n) (f:Fin n→ℝ×Space): nuclearRepulsion (List.ofFn f)=∑ i,∑ j,if i< j then (f i).1*(f j).1/‖(f i).2-(f j).2‖ else 0 := by
  induction n with
  --> f : Fin 0 → ℝ × Space
  | zero=>simp [nuclearRepulsion]
  --> ih : ∀ (f : Fin n → ℝ × Space), nuclearRepulsion (List.ofFn f) = ∑ i, ∑ j, if i < j then (f i).1 * (f j).1 / ‖(f i).2 - (f j).2‖ else 0
  --> f : Fin (n + 1) → ℝ × Space
  | succ n ih=>simp [List.ofFn_succ,nuclearRepulsion,ih,Fin.sum_univ_succ,List.sum_ofFn]
lemma potE {N up} (x:Fin N→Space): (molecule N up nuclei).potential x=∑ i,∑ j∈Iio i,1/‖x i-x j‖-∑ i,∑ A∈range 36,ZZ A/‖x i-XX A‖+En := by
  have e A B:√(dd B (X0 A) (X1 A) (X2 A))=‖XX A-XX B‖:=(congrArg Real.sqrt (ddE B (XX A))).trans (sqrt_sq (norm_nonneg _))
  simp only [molecule,coulomb,nuE,nrE,En,e,sum_range,List.map_ofFn,List.sum_ofFn,Function.comp,sum_sub_distrib,Fin.lt_def]
end
noncomputable section
open MeasureTheory Real Finset Numerics
def BB (a:ℕ):Space := !₂[bc a 0,bc a 1,bc a 2]
def PC (a b:ℕ):Space := (bs b/(bs a+bs b))•BB a+(bs a/(bs a+bs b))•BB b
lemma bdE (a b): bd a b=‖BB a-BB b‖^2 := by rw [nsq]; /-> ⊢ bd a b = (BB a - BB b).ofLp 0 ^ 2 + (BB a - BB b).ofLp 1 ^ 2 + (BB a - BB b).ofLp 2 ^ 2 -/ rfl
lemma pdE (a b c d): pd a b c d=‖PC a b-PC c d‖^2 := by rw [nsq]; simp only [sq]; /-> ⊢ pd a b c d = (PC a b - PC c d).ofLp 0 * (PC a b - PC c d).ofLp 0 + (PC a b - PC c d).ofLp 1 * (PC a b - PC c d).ofLp 1 + (PC a b - PC c d).ofLp 2 * (PC a b - PC c d).ofLp 2 -/ rfl
lemma OvE (a b): Ov a b=ga (bs a+bs b) (BB a) (BB b) := by rw [Ov,bdE]; /-> ⊢ rexp (-‖BB a - BB b‖ ^ 2 / (bs a + bs b)) / √(π * (bs a + bs b)) ^ 3 = ga (bs a + bs b) (BB a) (BB b) -/ rfl
lemma Ovs (a b): Ov a b=Ov b a := by rw [OvE,OvE,gas,add_comm]
lemma pss (a b): ps a b=ps b a := by unfold ps; /-> ⊢ bs a * bs b / (bs a + bs b) = bs b * bs a / (bs b + bs a) -/ ring
lemma PCs (a b): PC a b=PC b a := by unfold PC; /-> ⊢ (bs b / (bs a + bs b)) • BB a + (bs a / (bs a + bs b)) • BB b = (bs a / (bs b + bs a)) • BB b + (bs b / (bs b + bs a)) • BB a -/ rw [add_comm,add_comm (bs a)]
def S2 (f:ℕ→ℕ→ℝ):ℝ := ∑ a∈range nb,∑ b∈range nb,f a b
def S4 (f:ℕ→ℕ→ℕ→ℕ→ℝ):ℝ := S2 fun a b=>S2 (f a b)
def ip (u v:ℕ→ℝ):ℝ := S2 fun a b=>u a*v b*Ov a b
lemma ips (u v): ip u v=ip v u := by unfold ip S2; rw [sum_comm]; congr! 2; beta_reduce; rw [Ovs]; /-> x✝¹ : ℕ;  a✝¹ : x✝¹ ∈ range nb;  x✝ : ℕ;  a✝ : x✝ ∈ range nb  ⊢ u x✝ * v x✝¹ * Ov x✝¹ x✝ = v x✝¹ * u x✝ * Ov x✝¹ x✝ -/ ring
lemma ipl (u v w:ℕ→ℝ) (c:ℝ): ip (fun a=>u a-c*v a) w=ip u w-c*ip v w := by
  simp only [ip,S2,mul_sum,←sum_sub_distrib]; congr! 2; /-> x✝¹ : ℕ;  a✝¹ : x✝¹ ∈ range nb;  x✝ : ℕ;  a✝ : x✝ ∈ range nb  ⊢ (u x✝¹ - c * v x✝¹) * w x✝ * Ov x✝¹ x✝ = u x✝¹ * w x✝ * Ov x✝¹ x✝ - c * (v x✝¹ * w x✝ * Ov x✝¹ x✝) -/ ring
lemma gram (h:∀k<74,0< GM k k k) (k) (l:k≤74): (∀i j,GM k i j=ip (GC k i) (GC k j))∧∀i j,j< k→i≠j→GM k i j=0 := by
  induction k with
  | zero=>
    --> l : 0 ≤ 74
    --> ⊢ (∀ (i j : ℕ), GM 0 i j = ip (GC 0 i) (GC 0 j)) ∧ ∀ (i j : ℕ), j < 0 → i ≠ j → GM 0 i j = 0
    refine ⟨fun i j=>?_,by simp⟩
    --> i j : ℕ  ⊢ GM 0 i j = ip (GC 0 i) (GC 0 j)
    have e i a:GC 0 i a=C0 i a:=by rw [GC]; /-> ⊢ (if 0 = 0 then C0 i a else GC (0 - 1) i a - (if i = 0 - 1 then 0 else GM (0 - 1) i (0 - 1) / GM (0 - 1) (0 - 1) (0 - 1)) * GC (0 - 1) (0 - 1) a) = C0 i a -/ simp
    rw [GM]; /-> ⊢ (if 0 = 0 then ∑ a ∈ range nb, C0 i a * SC j a else GM (0 - 1) i j - (if i = 0 - 1 then 0 else GM (0 - 1) i (0 - 1) / GM (0 - 1) (0 - 1) (0 - 1)) * GM (0 - 1) (0 - 1) j - (if j = 0 - 1 then 0 else GM (0 - 1) j (0 - 1) / GM (0 - 1) (0 - 1) (0 - 1)) * if i = 0 - 1 then GM (0 - 1) i (0 - 1) else 0) = ip (GC 0 i) (GC 0 j) -/ simp [ip,S2,e,SC,mul_sum,mul_assoc]
  | succ k ih=>
    --> ih : k ≤ 74 → (∀ (i j : ℕ), GM k i j = ip (GC k i) (GC k j)) ∧ ∀ (i j : ℕ), j < k → i ≠ j → GM k i j = 0
    --> l : k + 1 ≤ 74
    --> ⊢ (∀ (i j : ℕ), GM (k + 1) i j = ip (GC (k + 1) i) (GC (k + 1) j)) ∧ ∀ (i j : ℕ), j < k + 1 → i ≠ j → GM (k + 1) i j = 0
    obtain ⟨a,b⟩:=ih (by omega)
    --> a : ∀ (i j : ℕ), GM k i j = ip (GC k i) (GC k j);  b : ∀ (i j : ℕ), j < k → i ≠ j → GM k i j = 0
    have p:=(h k l).ne'
    --> p : GM k k k ≠ 0
    have s i j:GM k i j=GM k j i:=by rw [a,a,ips]
    have e i:GC (k+1) i=fun a=>GC k i a-(if i=k then 0 else GM k i k/GM k k k)*GC k k a:=by ext a; rw [GC]; /-> a : ℕ  ⊢ (if k + 1 = 0 then C0 i a else GC (k + 1 - 1) i a - (if i = k + 1 - 1 then 0 else GM (k + 1 - 1) i (k + 1 - 1) / GM (k + 1 - 1) (k + 1 - 1) (k + 1 - 1)) * GC (k + 1 - 1) (k + 1 - 1) a) = … -/ simp
    have f i j:GM (k+1) i j=GM k i j-(if i=k then 0 else GM k i k/GM k k k)*GM k k j-(if j=k then 0 else GM k j k/GM k k k)*(if i=k then GM k i k else 0):=by rw [GM]; /-> ⊢ (if k + 1 = 0 then ∑ a ∈ range nb, C0 i a * SC j a else GM (k + 1 - 1) i j - (if i = k + 1 - 1 then 0 else GM (k + 1 - 1) i (k + 1 - 1) / GM (k + 1 - 1) (k + 1 - 1) (k + 1 - 1)) * GM (k + 1 - 1) (k + 1 - 1) j - (if j = k + 1 - 1 then 0 else GM (k + 1 - 1) j (k + 1 - 1) / GM (k + 1 - 1) (k + 1 - 1) (k + 1 - 1)) * if i = k + 1 - 1 then GM (k + 1 - 1) i (k + 1 - 1) else 0) = … -/ simp
    refine ⟨fun i j=>?_,fun i j u v=>?_⟩
    --> i j : ℕ  ⊢ GM (k + 1) i j = ip (GC (k + 1) i) (GC (k + 1) j)
    · rw [f,e i,ipl,ips,ips (GC k k),e j,ipl,ipl]; simp only [←a]; rw [s j i,s k i,s k j]
      --> ⊢ (GM k i j - (if i = k then 0 else GM k i k / GM k k k) * GM k j k - (if j = k then 0 else GM k j k / GM k k k) * if i = k then GM k i k else 0) = GM k i j - (if j = k then 0 else GM k j k / GM k k k) * GM k i k - (if i = k then 0 else GM k i k / GM k k k) * (GM k j k - (if j = k then 0 else GM k j k / GM k k k) * GM k k k)
      split_ifs <;> field_simp <;> ring
    --> i j : ℕ;  u : j < k + 1;  v : i ≠ j
    · rw [f]; by_cases c:j=k
      --> c : j = k
      --> ⊢ (GM k i j - (if i = k then 0 else GM k i k / GM k k k) * GM k k j - (if j = k then 0 else GM k j k / GM k k k) * if i = k then GM k i k else 0) = 0
      · subst c; simp [v,p]
      --> c : ¬j = k
      --> ⊢ (GM k i j - (if i = k then 0 else GM k i k / GM k k k) * GM k k j - (if j = k then 0 else GM k j k / GM k k k) * if i = k then GM k i k else 0) = 0
      have u:j< k:=by omega
      simp [b i j u v,s j k,b k j u (Ne.symm c)]
lemma tri (n) (f:ℕ→ℕ→ℝ) (s:∀a b,f a b=f b a): ∑ a∈range n,∑ b∈range n,f a b=∑ a∈range n,∑ b∈range (a+1),mul2 a b*f a b := by
  induction n with
  | zero=>simp
  | succ n ih=>
    conv_rhs=>rw [sum_range_succ,←ih,sum_range_succ]
    have:∑ b∈range n,mul2 n b*f n b=∑ b∈range n,2*f n b:=sum_congr rfl fun b m=>by simp [mul2,(mem_range.1 m).ne']
    rw [this,←mul_sum]; simp [sum_range_succ,sum_add_distrib,s _ n,mul2]; ring
lemma tri4 (f:ℕ→ℕ→ℕ→ℕ→ℝ) (s:∀a b c d,f a b c d=f b a c d) (t:∀a b c d,f a b c d=f c d a b): S4 f=∑ a∈range nb,∑ c∈range (a+1),mul2 a c*∑ b∈range (a+1),∑ d∈range (c+1),mul2 a b*(mul2 c d*f a b c d) := by
  rw [←tri nb _ (fun a c=>by rw [sum_comm]; congr! 2; rw [t]; ring),S4,S2,tri _ _ fun a b=>by simp only [S2,s a b]]
  --> ⊢ ∑ a ∈ range nb, ∑ b ∈ range (a + 1), ↑(mul2 a b) * S2 (f a b) = ∑ a ∈ range nb, ∑ b ∈ range nb, ∑ b_1 ∈ range (a + 1), ∑ d ∈ range (b + 1), ↑(mul2 a b_1) * (↑(mul2 b d) * f a b_1 b d)
  refine sum_congr rfl fun a _=>?_
  --> a : ℕ;  x✝ : a ∈ range nb
  --> ⊢ ∑ b ∈ range (a + 1), ↑(mul2 a b) * S2 (f a b) = ∑ b ∈ range nb, ∑ b_1 ∈ range (a + 1), ∑ d ∈ range (b + 1), ↑(mul2 a b_1) * (↑(mul2 b d) * f a b_1 b d)
  rw [sum_comm]; refine sum_congr rfl fun b _=>?_
  --> b : ℕ;  x✝ : b ∈ range (a + 1)
  --> ⊢ ↑(mul2 a b) * S2 (f a b) = ∑ x ∈ range nb, ∑ d ∈ range (x + 1), ↑(mul2 a b) * (↑(mul2 x d) * f a b x d)
  rw [S2,tri _ _ fun c d=>by rw [t,s,t]]; /-> ⊢ ↑(mul2 a b) * ∑ a_1 ∈ range nb, ∑ b_1 ∈ range (a_1 + 1), ↑(mul2 a_1 b_1) * f a b a_1 b_1 = … -/ simp only [mul_sum]
lemma fbE (j x): |boys 0 x-fb j x|≤ exp (-40)/80 := by
  simp only [fb]; split_ifs with h
  swap
  --> h : ¬|gx j - x| < dmax  ⊢ |boys 0 x - boys 0 x| ≤ rexp (-40) / 80
  · simp; /-> ⊢ 0 ≤ rexp (-40) / 80 -/ positivity
  --> h : |gx j - x| < dmax
  --> ⊢ |boys 0 x - (gb j 0 + (gx j - x) * (gb j 1 + (gx j - x) * (gb j 2 + (gx j - x) * (gb j 3 + (gx j - x) * (gb j 4 + (gx j - x) * gb j 5)))))| ≤ rexp (-40) / 80
  obtain ⟨d,rfl⟩:∃d,x=gx j-d:=⟨gx j-x,by ring⟩
  --> ⊢ |boys 0 (gx j - d) - (gb j 0 + (gx j - (gx j - d)) * (gb j 1 + (gx j - (gx j - d)) * (gb j 2 + (gx j - (gx j - d)) * (gb j 3 + (gx j - (gx j - d)) * (gb j 4 + (gx j - (gx j - d)) * gb j 5)))))| ≤ rexp (-40) / 80
  rw [sub_sub_cancel] at h ⊢; unfold dmax at h
  --> h : |d| < 13e-4
  --> ⊢ |boys 0 (gx j - d) - (gb j 0 + d * (gb j 1 + d * (gb j 2 + d * (gb j 3 + d * (gb j 4 + d * gb j 5)))))| ≤ rexp (-40) / 80
  have I k y:HI (volume.restrict (Set.Ioc 0 1)) (fun t:ℝ=>t^(2*k)*exp (-y*t^2)) (boys k y):=⟨Continuous.integrableOn_Ioc (by fun_prop),(intervalIntegral.integral_of_le zero_le_one).symm⟩
  have H:=((I 0 (gx j-d)).sub (HI.sum (range 6) fun k _=>(I k (gx j)).mul (d^k/k.factorial))).cg (g:=fun t=>exp (-gx j*t^2)*(exp (d*t^2)-∑ k∈range 6,(d*t^2)^k/k.factorial)) (fun t=>by
    --> t : ℝ
    --> ⊢ t ^ (2 * 0) * rexp (-(gx j - d) * t ^ 2) - ∑ i ∈ range 6, d ^ i / ↑i.factorial * (t ^ (2 * i) * rexp (-gx j * t ^ 2)) = rexp (-gx j * t ^ 2) * (rexp (d * t ^ 2) - ∑ k ∈ range 6, (d * t ^ 2) ^ k / ↑k.factorial)
    rw [mul_sub,←exp_add]; simp only [sum_range_succ,sum_range_zero]; ring_nf) rfl
  --> H : HI (volume.restrict (Set.Ioc 0 1)) (fun t => rexp (-gx j * t ^ 2) * (rexp (d * t ^ 2) - ∑ k ∈ range 6, (d * t ^ 2) ^ k / ↑k.factorial)) (boys 0 (gx j - d) - ∑ i ∈ range 6, d ^ i / ↑i.factorial * boys i (gx j))
  have g:0≤ gx j:=by unfold gx Numerics.ge; /-> ⊢ 0 ≤ ↑j / 409.5123456789123 - 1e-4 + 122e-5 -/ linarith [show (0:ℝ)≤ j/409.5123456789123 by positivity]
  have K:=norm_setIntegral_le_of_norm_le_const (μ:=volume) (s:=Set.Ioc (0:ℝ) 1) (C:=1e-20) (f:=fun t=>exp (-gx j*t^2)*(exp (d*t^2)-∑ k∈range 6,(d*t^2)^k/k.factorial)) (by simp) fun t m=>by
    --> t : ℝ;  m : t ∈ Set.Ioc 0 1
    --> ⊢ ‖rexp (-gx j * t ^ 2) * (rexp (d * t ^ 2) - ∑ k ∈ range 6, (d * t ^ 2) ^ k / ↑k.factorial)‖ ≤ 1e-20
    have a:|d*t^2|≤0.0013:=by rw [abs_mul,abs_sq]; /-> ⊢ |d| * t ^ 2 ≤ 13e-4 -/ exact (mul_le_of_le_one_right (abs_nonneg _) (pow_le_one₀ m.1.le m.2)).trans h.le
    have b:exp (-gx j*t^2)≤1:=by simp; /-> ⊢ 0 ≤ gx j * t ^ 2 -/ positivity
    rw [norm_eq_abs,abs_mul,abs_exp]; grw [b,Real.exp_bound (a.trans (by norm_num)) (n:=6) (by simp),a]; /-> ⊢ 1 * (13e-4 ^ 6 * (↑(Nat.succ 6) / (↑(Nat.factorial 6) * ↑6))) ≤ 1e-20 -/ norm_num [Nat.factorial]
  --> K : ‖∫ (x : ℝ) in Set.Ioc 0 1, rexp (-gx j * x ^ 2) * (rexp (d * x ^ 2) - ∑ k ∈ range 6, (d * x ^ 2) ^ k / ↑k.factorial)‖ ≤ 1e-20 * volume.real (Set.Ioc 0 1)
  rw [H.2,norm_eq_abs] at K
  --> K : |boys 0 (gx j - d) - ∑ i ∈ range 6, d ^ i / ↑i.factorial * boys i (gx j)| ≤ 1e-20 * volume.real (Set.Ioc 0 1)
  refine le_trans (le_of_eq ?_) (K.trans ?_)
  --> ⊢ … = |boys 0 (gx j - d) - ∑ i ∈ range 6, d ^ i / ↑i.factorial * boys i (gx j)|
  · congr 2; simp only [sum_range_succ,sum_range_zero,gb]; ring
  --> ⊢ 1e-20 * volume.real (Set.Ioc 0 1) ≤ rexp (-40) / 80
  rw [show exp (-40)=exp (-1)^40 by rw [←exp_nat_mul]; norm_num]; grw [←exp_neg_one_gt_d9]; /-> ⊢ 1e-20 * volume.real (Set.Ioc 0 1) ≤ 0.36787944116 ^ 40 / 80 -/ norm_num
lemma kerr {s:ℝ} (h:0.000004≤ s) (c x): ke s c x≤1000 ∧ |ke s c x-kf s (‖c-x‖^2)|≤1000*(exp (-40)/80) := by
  have p:0< s:=by linarith
  have a:2/√π≤2:=div_le_self (by simp) (one_le_sqrt.2 (by linarith [pi_gt_three]))
  have b:1/√s≤500:=by rw [div_le_iff₀ (by positivity)]; /-> ⊢ 1 ≤ 500 * √s -/ linarith [le_sqrt_of_sq_le (x:=0.002) (y:=s) (by linarith)]
  have m:2/√π*(1/√s)≤1000:=by grw [a,b]; /-> ⊢ 2 * 500 ≤ 1000 -/ norm_num
  constructor
  --> ⊢ ke s c x ≤ 1000
  · rw [kei p]; refine le_trans ?_ m; gcongr
    --> ⊢ ∫ (u : ℝ) in 0..1 / √s, rexp (-‖c - x‖ ^ 2 * u ^ 2) ≤ 1 / √s
    refine (intervalIntegral.integral_mono (g:=fun _=>1) (by positivity) (Continuous.intervalIntegrable (by fun_prop) _ _) (by simp) fun u=>?_).trans (by simp)
    --> u : ℝ  ⊢ rexp (-‖c - x‖ ^ 2 * u ^ 2) ≤ (fun x => 1) u
    simp; /-> ⊢ 0 ≤ ‖c - x‖ ^ 2 * u ^ 2 -/ positivity
  --> ⊢ |ke s c x - kf s (‖c - x‖ ^ 2)| ≤ 1000 * (rexp (-40) / 80)
  unfold kf; split_ifs with l
  swap
  --> l : ¬40 * s < ‖c - x‖ ^ 2  ⊢ |ke s c x - rpi / √s * fc (‖c - x‖ ^ 2 / s)| ≤ 1000 * (rexp (-40) / 80)
  · rw [kek p,kk,rpi,fc,←mul_sub,abs_mul,abs_of_nonneg (by positivity)]
    --> ⊢ 2 / √π / √s * |boys 0 (‖c - x‖ ^ 2 / s) - fb (gl 14 0 8192 (‖c - x‖ ^ 2 / s)) (‖c - x‖ ^ 2 / s)| ≤ 1000 * (rexp (-40) / 80)
    exact mul_le_mul (by rwa [mul_one_div] at m) (fbE _ _) (abs_nonneg _) (by simp)
  --> l : 40 * s < ‖c - x‖ ^ 2  ⊢ |ke s c x - 1 / √(‖c - x‖ ^ 2)| ≤ 1000 * (rexp (-40) / 80)
  have n:c≠x:=by rintro rfl; simp at l; /-> l : 40 * s < 0  ⊢ False -/ linarith
  rw [sqrt_sq (norm_nonneg _),abs_sub_comm,ketail p n,abs_of_nonneg (by positivity)]
  --> ⊢ 2 / √π * ∫ (u : ℝ) in Set.Ioi (1 / √s), rexp (-‖c - x‖ ^ 2 * u ^ 2) ≤ 1000 * (rexp (-40) / 80)
  have q:-80*√s<0:=by linarith [sqrt_pos.2 p]
  have H:=setIntegral_mono_on (integrable_exp_neg_mul_sq (pow_pos (norm_sub_pos_iff.2 n) 2)).integrableOn ((integrableOn_exp_mul_Ioi q (1/√s)).const_mul (exp 40)) measurableSet_Ioi fun u _=>by
    --> u : ℝ;  x✝ : u ∈ Set.Ioi (1 / √s)  ⊢ rexp (-‖c - x‖ ^ 2 * u ^ 2) ≤ rexp 40 * rexp (-80 * √s * u)
    rw [←exp_add,exp_le_exp]; rw [←sq_sqrt p.le] at l
    --> l : 40 * √s ^ 2 < ‖c - x‖ ^ 2  ⊢ -‖c - x‖ ^ 2 * u ^ 2 ≤ 40 + -80 * √s * u
    nlinarith [sq_nonneg (√s*u-1),mul_le_mul_of_nonneg_left l.le (sq_nonneg u)]
  --> H : ∫ (x_1 : ℝ) in Set.Ioi (1 / √s), rexp (-‖c - x‖ ^ 2 * x_1 ^ 2) ≤ ∫ (x : ℝ) in Set.Ioi (1 / √s), rexp 40 * rexp (-80 * √s * x)
  rw [integral_const_mul,integral_exp_mul_Ioi q] at H
  --> H : … ≤ rexp 40 * (-rexp (-80 * √s * (1 / √s)) / (-80 * √s))
  grw [H,←m]; apply le_of_eq
  --> ⊢ 2 / √π * (rexp 40 * (-rexp (-80 * √s * (1 / √s)) / (-80 * √s))) = 2 / √π * (1 / √s) * (rexp (-40) / 80)
  rw [show exp (-40)=exp 40*exp (-80) by rw [←exp_add]; norm_num]; /-> ⊢ … = 2 / √π * (1 / √s) * (rexp 40 * rexp (-80) / 80) -/ field_simp
def eri (a b c d:ℕ):ℝ := Ov a b*Ov c d*ke (ps a b+ps c d) (PC a b) (PC c d)
lemma twoE (h:∀a< nb,∀b< nb,|PP a b|≤ pw a*pw b∧0.000002≤ ps a b): S4 (fun a b c d=>(4*(PP a b*PP c d)-2*(PP a d*PP b c))*eri a b c d)≤ E2+Er := by
  have Ps a b:PP a b=PP b a:=by simp only [PP,mul_comm]
  let G a b c d:=4*PP a b*PP c d-PP a c*PP b d-PP a d*PP b c
  have e:S4 (fun a b c d=>(4*(PP a b*PP c d)-2*(PP a d*PP b c))*eri a b c d)=S4 fun a b c d=>G a b c d*eri a b c d := by
    unfold S4; rw [S2,S2]
    --> ⊢ ∑ a ∈ range nb, ∑ b ∈ range nb, S2 ((fun a b c d => …) a b) = ∑ a ∈ range nb, ∑ b ∈ range nb, S2 ((fun a b c d => G a b c d * eri a b c d) a b)
    refine sum_congr rfl fun a _=>sum_congr rfl fun b _=>?_
    --> a : ℕ;  x✝¹ : a ∈ range nb;  b : ℕ;  x✝ : b ∈ range nb
    --> ⊢ S2 ((fun a b c d => (4 * (PP a b * PP c d) - 2 * (PP a d * PP b c)) * eri a b c d) a b) = S2 ((fun a b c d => G a b c d * eri a b c d) a b)
    have:S2 (fun c d=>PP a d*PP b c*eri a b c d)=S2 (fun c d=>PP a c*PP b d*eri a b c d):=by
      unfold S2; rw [sum_comm]; congr! 2 with c _ d; /-> c : ℕ;  a✝¹ : c ∈ range nb;  d : ℕ;  a✝ : d ∈ range nb  ⊢ PP a c * PP b d * eri a b d c = (fun c d => PP a c * PP b d * eri a b c d) c d -/ simp only [eri,Ovs d c,pss d c,PCs d c]
    apply add_right_cancel (b:=S2 (fun c d=>PP a d*PP b c*eri a b c d))
    --> ⊢ (… + S2 fun c d => PP a d * PP b c * eri a b c d) = … + S2 fun c d => PP a d * PP b c * eri a b c d
    conv_rhs=>rw [this]
    --> ⊢ … = … + S2 fun c d => PP a c * PP b d * eri a b c d
    simp only [S2,←sum_add_distrib,G]; congr! 2; /-> a✝¹ : x✝¹ ∈ range nb;  a✝ : x✝ ∈ range nb  ⊢ (4 * (PP a b * PP x✝¹ x✝) - 2 * (PP a x✝ * PP b x✝¹)) * eri a b x✝¹ x✝ + PP a x✝ * PP b x✝¹ * eri a b x✝¹ x✝ = (4 * PP a b * PP x✝¹ x✝ - PP a x✝¹ * PP b x✝ - PP a x✝ * PP b x✝¹) * eri a b x✝¹ x✝ + PP a x✝¹ * PP b x✝ * eri a b x✝¹ x✝ -/ ring
  let f a b c d:=if dr a b=1 then 0 else if dr c d=1 then 0 else kf (ps a b+ps c d) (pd a b c d)
  have e2:E2=S4 fun a b c d=>Ov a b*Ov c d*G a b c d*f a b c d := by
    rw [tri4,E2]
    --> ⊢ ∑ a ∈ range nb, ∑ c ∈ range (a + 1), ↑(mul2 a c) * ∑ b ∈ range (a + 1), row a b c = ∑ a ∈ range nb, ∑ c ∈ range (a + 1), ↑(mul2 a c) * ∑ b ∈ range (a + 1), ∑ d ∈ range (c + 1), ↑(mul2 a b) * (↑(mul2 c d) * (Ov a b * Ov c d * G a b c d * f a b c d))
    · congr! 4 with a _ c _ b; unfold row; by_cases u:dr a b=1
      --> a : ℕ;  a✝² : a ∈ range nb;  c : ℕ;  a✝¹ : c ∈ range (a + 1);  b : ℕ;  a✝ : b ∈ range (a + 1)
      --> u : dr a b = 1
      --> ⊢ (if dr a b = 1 then 0 else O2 a b * ∑ d ∈ range (c + 1), if dr c d = 1 then 0 else O2 c d * (4 * PP a b * PP c d - PP a c * PP b d - PP a d * PP b c) * kf (ps a b + ps c d) (pd a b c d)) = …
      · simp [f,u]
      --> a : ℕ;  a✝² : a ∈ range nb;  c : ℕ;  a✝¹ : c ∈ range (a + 1);  b : ℕ;  a✝ : b ∈ range (a + 1)
      --> u : ¬dr a b = 1
      --> ⊢ (if dr a b = 1 then 0 else O2 a b * ∑ d ∈ range (c + 1), if dr c d = 1 then 0 else O2 c d * (4 * PP a b * PP c d - PP a c * PP b d - PP a d * PP b c) * kf (ps a b + ps c d) (pd a b c d)) = …
      simp only [f,if_neg u,mul_sum,O2,G]; congr! 1; /-> a✝ : x✝ ∈ range (c + 1)  ⊢ (↑(mul2 a b) * Ov a b * if dr c x✝ = 1 then 0 else ↑(mul2 c x✝) * Ov c x✝ * (4 * PP a b * PP c x✝ - PP a c * PP b x✝ - PP a x✝ * PP b c) * kf (ps a b + ps c x✝) (pd a b c x✝)) = ↑(mul2 a b) * (↑(mul2 c x✝) * (Ov a b * Ov c x✝ * (4 * PP a b * PP c x✝ - PP a c * PP b x✝ - PP a x✝ * PP b c) * if dr c x✝ = 1 then 0 else kf (ps a b + ps c x✝) (pd a b c x✝))) -/ split_ifs <;> ring
    --> ⊢ ∀ (a b c d : ℕ), Ov a b * Ov c d * G a b c d * f a b c d = Ov b a * Ov c d * G b a c d * f b a c d
    · intro a b c d; simp only [f,G,dr,pdE,Ovs b a,pss b a,PCs b a,Ps b a,mul_comm (pw b) (pw a)]; /-> a b c d : ℕ  ⊢ (long) -/ ring
    --> ⊢ ∀ (a b c d : ℕ), Ov a b * Ov c d * G a b c d * f a b c d = Ov c d * Ov a b * G c d a b * f c d a b
    · intro a b c d; simp only [f,G,pdE,Ps c a,Ps d b,Ps c b,Ps d a,add_comm (ps c d),norm_sub_rev (PC c d)]; /-> a b c d : ℕ  ⊢ (Ov a b * Ov c d * (4 * PP a b * PP c d - PP a c * PP b d - PP a d * PP b c) * if dr a b = 1 then 0 else if dr c d = 1 then 0 else kf (ps a b + ps c d) (‖PC a b - PC c d‖ ^ 2)) = Ov c d * Ov a b * (4 * PP c d * PP a b - PP a c * PP b d - PP b c * PP a d) * if dr c d = 1 then 0 else if dr a b = 1 then 0 else kf (ps a b + ps c d) (‖PC a b - PC c d‖ ^ 2) -/ split_ifs <;> ring
  let u a b:=pw a*pw b*Ov a b
  let v a b:=pw a*pw b*Ov a b*(dr a b+exp (-40)/80)
  have e3:Er=S4 fun a b c d=>6000*(u a b*v c d+v a b*u c d) := by
    simp only [S4,S2,←mul_sum,sum_add_distrib,←sum_mul]
    --> ⊢ Er = 6000 * ((∑ i ∈ range nb, ∑ i_1 ∈ range nb, u i i_1) * ∑ i ∈ range nb, ∑ i_1 ∈ range nb, v i i_1 + (∑ i ∈ range nb, ∑ i_1 ∈ range nb, v i i_1) * ∑ i ∈ range nb, ∑ i_1 ∈ range nb, u i i_1)
    change 12000*W1*W2=6000*(W1*W2+W2*W1); ring
  rw [e,e2,e3]; simp only [S4,S2,←sum_add_distrib]
  --> ⊢ ∑ x ∈ range nb, ∑ b ∈ range nb, ∑ x_1 ∈ range nb, ∑ x_2 ∈ range nb, G x b x_1 x_2 * eri x b x_1 x_2 ≤ ∑ x ∈ range nb, ∑ x_1 ∈ range nb, ∑ x_2 ∈ range nb, ∑ x_3 ∈ range nb, (Ov x x_1 * Ov x_2 x_3 * G x x_1 x_2 x_3 * f x x_1 x_2 x_3 + 6000 * (u x x_1 * v x_2 x_3 + v x x_1 * u x_2 x_3))
  gcongr with a ha b hb c hc d hd
  --> a : ℕ;  ha : a ∈ range nb;  b : ℕ;  hb : b ∈ range nb;  c : ℕ;  hc : c ∈ range nb;  d : ℕ
  --> hd : d ∈ range nb
  --> ⊢ G a b c d * eri a b c d ≤ Ov a b * Ov c d * G a b c d * f a b c d + 6000 * (u a b * v c d + v a b * u c d)
  rw [mem_range] at ha hb hc hd
  --> ha : a < nb;  hb : b < nb;  hc : c < nb;  hd : d < nb
  have m {a b c d} (ha:a< nb) (hb:b< nb) (hc:c< nb) (hd:d< nb):=abs_le.1 (norm_mul_le_of_le (a₁:=PP a b) (a₂:=PP c d) (h a ha b hb).1 (h c hc d hd).1)
  --> m : ∀ {a b c d : ℕ}, a < nb → b < nb → c < nb → d < nb → -(pw a * pw b * (pw c * pw d)) ≤ PP a b * PP c d ∧ PP a b * PP c d ≤ pw a * pw b * (pw c * pw d)
  have g:|G a b c d|≤6*pw a*pw b*pw c*pw d:=by
    obtain ⟨_,_⟩:=m ha hb hc hd; obtain ⟨_,_⟩:=m ha hc hb hd; obtain ⟨_,_⟩:=m ha hd hb hc
    --> left✝² : -(pw a * pw b * (pw c * pw d)) ≤ PP a b * PP c d
    --> right✝² : PP a b * PP c d ≤ pw a * pw b * (pw c * pw d)
    --> left✝¹ : -(pw a * pw c * (pw b * pw d)) ≤ PP a c * PP b d
    --> right✝¹ : PP a c * PP b d ≤ pw a * pw c * (pw b * pw d)
    --> left✝ : -(pw a * pw d * (pw b * pw c)) ≤ PP a d * PP b c
    --> right✝ : PP a d * PP b c ≤ pw a * pw d * (pw b * pw c)
    simp only [G,abs_le]; /-> ⊢ -(6 * pw a * pw b * pw c * pw d) ≤ 4 * PP a b * PP c d - PP a c * PP b d - PP a d * PP b c ∧ 4 * PP a b * PP c d - PP a c * PP b d - PP a d * PP b c ≤ 6 * pw a * pw b * pw c * pw d -/ constructor <;> linarith
  obtain ⟨k1,k2⟩:=kerr (s:=ps a b+ps c d) (by linarith [(h a ha b hb).2,(h c hc d hd).2]) (PC a b) (PC c d)
  --> k1 : ke (ps a b + ps c d) (PC a b) (PC c d) ≤ 1000
  --> k2 : |ke (ps a b + ps c d) (PC a b) (PC c d) - kf (ps a b + ps c d) (‖PC a b - PC c d‖ ^ 2)| ≤ 1000 * (rexp (-40) / 80)
  have k:|ke (ps a b+ps c d) (PC a b) (PC c d)-f a b c d|≤1000*(dr a b+dr c d+exp (-40)/40) := by
    have:=exp_pos (-40); have:=(dr a b).cast_nonneg (α:=ℝ); have:=(dr c d).cast_nonneg (α:=ℝ)
    --> this✝¹ : 0 < rexp (-40);  this✝ : 0 ≤ ↑(dr a b);  this : 0 ≤ ↑(dr c d)
    simp only [f,pdE]; split_ifs with x x
    --> x : dr a b = 1
    --> ⊢ |ke (ps a b + ps c d) (PC a b) (PC c d) - 0| ≤ 1000 * (↑(dr a b) + ↑(dr c d) + rexp (-40) / 40)
    iterate 2 rw [x,sub_zero,abs_of_nonneg (ke0 ..),Nat.cast_one]; linarith
    --> x✝ : ¬dr a b = 1;  x : ¬dr c d = 1  ⊢ |… - kf (ps a b + ps c d) (‖PC a b - PC c d‖ ^ 2)| ≤ …
    linarith
  have z:=(le_abs_self _).trans (norm_mul_le_of_le (α:=ℝ) g k)
  --> z : G a b c d * (ke (ps a b + ps c d) (PC a b) (PC c d) - f a b c d) ≤ 6 * pw a * pw b * pw c * pw d * (1000 * (↑(dr a b) + ↑(dr c d) + rexp (-40) / 40))
  have o:0≤ Ov a b*Ov c d:=by rw [OvE,OvE]; /-> ⊢ 0 ≤ ga (bs a + bs b) (BB a) (BB b) * ga (bs c + bs d) (BB c) (BB d) -/ exact mul_nonneg (ga0 ..) (ga0 ..)
  simp only [u,v,eri]; /-> ⊢ G a b c d * (Ov a b * Ov c d * ke (ps a b + ps c d) (PC a b) (PC c d)) ≤ … + 6000 * (pw a * pw b * Ov a b * (pw c * pw d * Ov c d * (↑(dr c d) + rexp (-40) / 80)) + pw a * pw b * Ov a b * (↑(dr a b) + rexp (-40) / 80) * (pw c * pw d * Ov c d)) -/ linear_combination mul_le_mul_of_nonneg_left z o
lemma s148 (f:ℕ→ℝ): ∑ i:Fin 148,f i=∑ i∈range 74,(f i+f (74+i)) := by
  rw [←sum_range,sum_add_distrib]; exact sum_range_add f 74 74
lemma sS2 (s:Finset ℕ) (f:ℕ→ℕ→ℕ→ℝ): ∑ i∈s,S2 (f i)=S2 fun a b=>∑ i∈s,f i a b := by
  unfold S2; rw [sum_comm]; /-> ⊢ ∑ y ∈ range nb, ∑ x ∈ s, ∑ b ∈ range nb, f x y b = ∑ a ∈ range nb, ∑ b ∈ range nb, (fun a b => ∑ i ∈ s, f i a b) a b -/ exact sum_congr rfl fun _ _=>sum_comm
def mo (f:ℕ→ℕ→ℝ) (i j:ℕ):ℝ := S2 fun a b=>CC (i%74) a*CC (j%74) b*f a b
lemma moS (f): ∑ i:Fin 148,mo f i i=2*S2 fun a b=>PP a b*f a b := by
  rw [s148 fun i=>mo f i i]; simp only [PP,sum_mul]; rw [←sS2,mul_sum]
  --> ⊢ ∑ i ∈ range 74, (mo f i i + mo f (74 + i) (74 + i)) = ∑ i ∈ range 74, 2 * S2 fun a b => CC i a * CC i b * f a b
  exact sum_congr rfl fun i m=>by simp only [mo,Nat.add_mod_left,Nat.mod_eq_of_lt (mem_range.1 m),two_mul]
lemma HS2 {α:Type} [MeasurableSpace α] {μ:Measure α} {f:ℕ→ℕ→α→ℝ} {v} (h:∀a< nb,∀b< nb,HI μ (f a b) (v a b)) (i j:ℕ): HI μ (fun x=>mo (fun a b=>f a b x) i j) (mo v i j) :=
  HI.sum _ fun a u=>HI.sum _ fun b w=>(h a (mem_range.1 u) b (mem_range.1 w)).mul _
lemma upper (p:∀a< nb,0< bs a) (g:∀k<74,0< GM k k k∧0< GM 74 k k) (h:∀a< nb,∀b< nb,|PP a b|≤ pw a*pw b∧0.000002≤ ps a b) {B} (l:2*E1+(E2+Er)/2+En< B):
    ∃φ,(molecule 148 74 nuclei).IsState φ ∧ (molecule 148 74 nuclei).energy φ< B := by
  let φ (i:Fin 148) x:=∑ a∈range nb,CC (i.1%74) a*ga (bs a) (BB a) x
  have pp a (ha:a< nb) b (hb:b< nb):0< ps a b:=by linarith [(h a ha b hb).2]
  have e i j x:φ i x*φ j x=mo (fun a b=>Ov a b*ga (ps a b) (PC a b) x) i j := by
    simp only [φ,sum_mul_sum,mo,S2]; congr! 2 with a ha b hb
    --> a : ℕ;  ha : a ∈ range nb;  b : ℕ;  hb : b ∈ range nb
    --> ⊢ CC (↑i % 74) a * ga (bs a) (BB a) x * (CC (↑j % 74) b * ga (bs b) (BB b) x) = CC (↑i % 74) a * CC (↑j % 74) b * (Ov a b * ga (ps a b) (PC a b) x)
    rw [OvE,ps,PC,←gam (p a (mem_range.1 ha)) (p b (mem_range.1 hb))]; /-> ⊢ … = CC (↑i % 74) a * CC (↑j % 74) b * (ga (bs a) (BB a) x * ga (bs b) (BB b) x) -/ ring
  have c i:ContDiff ℝ (⊤:ℕ∞) (φ i):=by simp only [φ,ga,nsq]; /-> ⊢ ContDiff ℝ ↑⊤ fun x => ∑ x_1 ∈ range nb, CC (↑i % 74) x_1 * (rexp (-((BB x_1 - x).ofLp 0 ^ 2 + (BB x_1 - x).ofLp 1 ^ 2 + (BB x_1 - x).ofLp 2 ^ 2) / bs x_1) / √(π * bs x_1) ^ 3) -/ fun_prop
  have mm f i j t:mo f i j*t=mo (fun a b=>f a b*t) i j:=by simp only [mo,S2,sum_mul,mul_assoc]
  have mm' f i j t:t*mo f i j=mo (fun a b=>t*f a b) i j:=by simp only [mul_comm t,mm]
  have o:ON 74 φ:=fun i j s=>by
    --> i j : Fin 148;  s : ↑i < 74 ↔ ↑j < 74  ⊢ HI volume (fun x => φ i x * φ j x) (if i = j then 1 else 0)
    refine (HS2 (fun a ha b hb=>HI.mul ⟨gai (pp a ha b hb) (PC a b),ga1 (pp a ha b hb) _⟩ (Ov a b)) i j).cg (fun x=>(e i j x).symm) ?_
    --> ⊢ mo (fun a b => Ov a b * 1) ↑i ↑j = if i = j then 1 else 0
    obtain ⟨u,v⟩:=gram (fun k l=>(g k l).1) 74 le_rfl
    --> u : ∀ (i j : ℕ), GM 74 i j = ip (GC 74 i) (GC 74 j);  v : ∀ (i j : ℕ), j < 74 → i ≠ j → GM 74 i j = 0
    trans GM 74 (i.1%74) (j.1%74)/(√(GM 74 (i.1%74) (i.1%74))*√(GM 74 (j.1%74) (j.1%74)))
    --> ⊢ mo (fun a b => Ov a b * 1) ↑i ↑j = GM 74 (↑i % 74) (↑j % 74) / (√(GM 74 (↑i % 74) (↑i % 74)) * √(GM 74 (↑j % 74) (↑j % 74)))
    · rw [u (i.1%74) (j.1%74)]; simp only [mo,ip,S2,CC,sum_div]; congr! 2; /-> x✝¹ : ℕ;  a✝¹ : x✝¹ ∈ range nb;  x✝ : ℕ;  a✝ : x✝ ∈ range nb  ⊢ GC 74 (↑i % 74) x✝¹ / √(GM 74 (↑i % 74) (↑i % 74)) * (GC 74 (↑j % 74) x✝ / √(GM 74 (↑j % 74) (↑j % 74))) * (Ov x✝¹ x✝ * 1) = GC 74 (↑i % 74) x✝¹ * GC 74 (↑j % 74) x✝ * Ov x✝¹ x✝ / … -/ ring
    --> ⊢ GM 74 (↑i % 74) (↑j % 74) / (√(GM 74 (↑i % 74) (↑i % 74)) * √(GM 74 (↑j % 74) (↑j % 74))) = if i = j then 1 else 0
    split_ifs with n
    --> n : i = j
    --> ⊢ GM 74 (↑i % 74) (↑j % 74) / (√(GM 74 (↑i % 74) (↑i % 74)) * √(GM 74 (↑j % 74) (↑j % 74))) = 1
    · have:=(g (j.1%74) (by omega)).2
      --> this : 0 < GM 74 (↑j % 74) (↑j % 74)
      rw [n,mul_self_sqrt this.le,div_self this.ne']
    --> n : ¬i = j
    --> ⊢ GM 74 (↑i % 74) (↑j % 74) / (√(GM 74 (↑i % 74) (↑i % 74)) * √(GM 74 (↑j % 74) (↑j % 74))) = 0
    · rw [v _ _ (by omega) (by omega),zero_div]
  have T:=slaT o c (g:=fun i k x=>∑ a∈range nb,CC (i.1%74) a*dga (bs a) (BB a) k x) (fun i k x=>HasDerivAt.fun_sum fun a _=>(gaD ..).const_mul _)
    fun i j=>(HS2 (fun a ha b hb=>gaT (p a ha) (p b hb) (BB a) (BB b)) i j).cg (fun x=>by
      --> i j : Fin 148;  x : Space
      --> ⊢ mo (fun a b => ∑ k, dga (bs a) (BB a) k x * dga (bs b) (BB b) k x / 2) ↑i ↑j = ∑ k, ((∑ a ∈ range nb, CC (↑i % 74) a * dga (bs a) (BB a) k x) * ∑ a ∈ range nb, CC (↑j % 74) a * dga (bs a) (BB a) k x) / 2
      simp only [sum_mul_sum]; simp only [mo,S2,Fin.sum_univ_three,sum_div,←sum_add_distrib]; congr! 2; ring) rfl
  --> T : HI volume (kinetic (fun x => 1) (sla 74 φ)) (sM 74 148 * ∑ i, mo (fun a b => ga (bs a + bs b) (BB a) (BB b) * (3 / (bs a + bs b) - 2 * ‖BB a - BB b‖ ^ 2 / (bs a + bs b) ^ 2)) ↑i ↑i)
  have V:=slaV o (V:=fun x=>∑ A∈range 36,ZZ A/‖x-XX A‖) fun i j=>(HS2 (fun a ha b hb=>(HI.sum (range 36) fun A _=>(gaN (pp a ha b hb) (PC a b) (XX A)).mul (ZZ A)).mul (Ov a b)) i j).cg (fun x=>by
    --> i j : Fin 148;  x : Space
    --> ⊢ mo (fun a b => Ov a b * ∑ i ∈ range 36, ZZ i * (ga (ps a b) (PC a b) x * (1 / ‖XX i - x‖))) ↑i ↑j = φ i x * φ j x * ∑ A ∈ range 36, ZZ A / ‖x - XX A‖
    rw [e,mm]; congr 1; ext a b; simp only [mul_sum,norm_sub_rev x]; congr! 1; ring) rfl
  --> V : HI volume (fun x => (∑ i, ∑ A ∈ range 36, ZZ A / ‖x i - XX A‖) * sla 74 φ x ^ 2) (sM 74 148 * ∑ i, mo (fun a b => Ov a b * ∑ i ∈ range 36, ZZ i * ke (ps a b) (PC a b) (XX i)) ↑i ↑i)
  let Q (i j k l:ℕ):=mo (fun a b=>mo (eri a b) k l) i j
  have E:=slaE (n:=146) o (a:=fun i j k l=>Q i j k l) fun i j k l=>(HS2 (fun a ha b hb=>HS2 (fun c hc d hd=>(gaE (pp a ha b hb) (pp c hc d hd) (PC a b) (PC c d)).mul (Ov a b*Ov c d)) k l) i j).cg (fun x=>by
    --> i j k l : Fin (146 + 2);  x : Space × Space
    --> ⊢ mo (fun a b => mo (fun a_1 b_1 => Ov a b * Ov a_1 b_1 * (ga (ps a b) (PC a b) x.1 * (ga (ps a_1 b_1) (PC a_1 b_1) x.2 * (1 / ‖x.1 - x.2‖)))) ↑k ↑l) ↑i ↑j = φ i x.1 * φ j x.1 * (φ k x.2 * φ l x.2) * (1 / ‖x.1 - x.2‖)
    rw [e,e,mul_assoc,mm]; congr 1; ext a b; rw [mm,mm']; congr 1; ext c d; ring) rfl
  --> E : HI volume (fun x => (∑ i, ∑ j < i, 1 / ‖x i - x j‖) * sla 74 φ x ^ 2) (sM 74 (146 + 2) * ((∑ i, ∑ j, (Q ↑i ↑i ↑j ↑j - if ↑i < 74 ↔ ↑j < 74 then Q ↑i ↑j ↑j ↑i else 0)) / 2))
  have q:∑ i:Fin 148,∑ j:Fin 148,(Q i i j j-if (i.1<74↔j.1<74) then Q i j j i else 0)≤ E2+Er := by
    refine le_of_eq_of_le ?_ (twoE h)
    --> ⊢ … = S4 fun a b c d => (4 * (PP a b * PP c d) - 2 * (PP a d * PP b c)) * eri a b c d
    trans ∑ i∈range 74,∑ j∈range 74,S4 fun a b c d=>(4*(CC i a*CC i b*(CC j c*CC j d))-2*(CC i a*CC i d*(CC j b*CC j c)))*eri a b c d
    --> ⊢ … = ∑ i ∈ range 74, ∑ j ∈ range 74, S4 fun a b c d => (4 * (CC i a * CC i b * (CC j c * CC j d)) - 2 * (CC i a * CC i d * (CC j b * CC j c))) * eri a b c d
    · rw [s148 fun i=>∑ j:Fin 148,(Q i i j j-if (i<74↔j.1<74) then Q i j j i else 0)]
      --> ⊢ ∑ i ∈ range 74, (∑ j, (Q i i ↑j ↑j - if i < 74 ↔ ↑j < 74 then Q i (↑j) (↑j) i else 0) + ∑ j, (Q (74 + i) (74 + i) ↑j ↑j - if 74 + i < 74 ↔ ↑j < 74 then Q (74 + i) (↑j) (↑j) (74 + i) else 0)) = …
      refine sum_congr rfl fun i a=>?_
      --> i : ℕ;  a : i ∈ range 74
      --> ⊢ ∑ j, (Q i i ↑j ↑j - if i < 74 ↔ ↑j < 74 then Q i (↑j) (↑j) i else 0) + ∑ j, (Q (74 + i) (74 + i) ↑j ↑j - if 74 + i < 74 ↔ ↑j < 74 then Q (74 + i) (↑j) (↑j) (74 + i) else 0) = ∑ j ∈ range 74, S4 fun a b c d => (4 * (CC i a * CC i b * (CC j c * CC j d)) - 2 * (CC i a * CC i d * (CC j b * CC j c))) * eri a b c d
      have z i:=s148 fun j=>Q i i j j-if (i<74↔j<74) then Q i j j i else 0
      --> z : ∀ (i : ℕ), ∑ i_1, (Q i i ↑i_1 ↑i_1 - if i < 74 ↔ ↑i_1 < 74 then Q i (↑i_1) (↑i_1) i else 0) = ∑ i_1 ∈ range 74, ((Q i i i_1 i_1 - if i < 74 ↔ i_1 < 74 then Q i i_1 i_1 i else 0) + (Q i i (74 + i_1) (74 + i_1) - if i < 74 ↔ 74 + i_1 < 74 then Q i (74 + i_1) (74 + i_1) i else 0))
      rw [z,z,←sum_add_distrib]; refine sum_congr rfl fun j b=>?_
      --> j : ℕ;  b : j ∈ range 74
      --> ⊢ (Q i i j j - if i < 74 ↔ j < 74 then Q i j j i else 0) + (Q i i (74 + j) (74 + j) - if i < 74 ↔ 74 + j < 74 then Q i (74 + j) (74 + j) i else 0) + ((Q (74 + i) (74 + i) j j - if 74 + i < 74 ↔ j < 74 then Q (74 + i) j j (74 + i) else 0) + (Q (74 + i) (74 + i) (74 + j) (74 + j) - if 74 + i < 74 ↔ 74 + j < 74 then Q (74 + i) (74 + j) (74 + j) (74 + i) else 0)) = …
      rw [mem_range] at a b
      --> a : i < 74;  b : j < 74
      simp only [a,b,show ∀i,¬74+i<74 by omega,iff_true,iff_false,not_true,if_true,if_false,not_false_iff,sub_zero]
      --> ⊢ Q i i j j - Q i j j i + Q i i (74 + j) (74 + j) + (Q (74 + i) (74 + i) j j + (… - …)) = …
      simp only [Q,mo,Nat.add_mod_left,Nat.mod_eq_of_lt a,Nat.mod_eq_of_lt b,S4,S2,mul_sum,←sum_sub_distrib,←sum_add_distrib]; congr! 4; /-> a✝³ : x✝³ ∈ range nb;  a✝² : x✝² ∈ range nb;  a✝¹ : x✝¹ ∈ range nb;  a✝ : x✝ ∈ range nb  ⊢ (long) -/ ring
    --> ⊢ (∑ i ∈ range 74, ∑ j ∈ range 74, S4 fun a b c d => (4 * (CC i a * CC i b * (CC j c * CC j d)) - 2 * (CC i a * CC i d * (CC j b * CC j c))) * eri a b c d) = …
    · simp only [S4,sS2]; congr 1; ext a b; congr 1; ext c d
      --> a b c d : ℕ
      --> ⊢ ∑ i ∈ range 74, ∑ i_1 ∈ range 74, (4 * (CC i a * CC i b * (CC i_1 c * CC i_1 d)) - 2 * (CC i a * CC i d * (CC i_1 b * CC i_1 c))) * eri a b c d = …
      simp only [PP,sum_mul_sum]; /-> ⊢ … = (4 * ∑ i ∈ range 74, ∑ j ∈ range 74, CC i a * CC i b * (CC j c * CC j d) - 2 * ∑ i ∈ range 74, ∑ j ∈ range 74, CC i a * CC i d * (CC j b * CC j c)) * eri a b c d -/ simp only [mul_sum,←sum_sub_distrib,sum_mul]
  refine cutoff 74 nuclei (slaC c) (slaP 74 φ) (sM0 74) (sla0 o) T (((E.sub V).add ((sla0 o).mul En)).cg (fun x=>by rw [potE]; ring) rfl) ?_
  --> ⊢ sM 74 148 * ∑ i, mo (fun a b => ga (bs a + bs b) (BB a) (BB b) * (3 / (bs a + bs b) - 2 * ‖BB a - BB b‖ ^ 2 / (bs a + bs b) ^ 2)) ↑i ↑i + (sM 74 (146 + 2) * ((∑ i, ∑ j, (Q ↑i ↑i ↑j ↑j - if ↑i < 74 ↔ ↑j < 74 then Q ↑i ↑j ↑j ↑i else 0)) / 2) - sM 74 148 * ∑ i, mo (fun a b => Ov a b * ∑ i ∈ range 36, ZZ i * ke (ps a b) (PC a b) (XX i)) ↑i ↑i + En * sM 74 148) < sM 74 148 * B
  rw [moS,moS]
  --> ⊢ sM 74 148 * (2 * S2 fun a b => PP a b * (ga (bs a + bs b) (BB a) (BB b) * …)) + (… - sM 74 148 * (2 * S2 fun a b => PP a b * (Ov a b * …)) + En * sM 74 148) < sM 74 148 * B
  have e1:E1=(S2 fun a b=>PP a b*(ga (bs a+bs b) (BB a) (BB b)*(3/(bs a+bs b)-2*‖BB a-BB b‖^2/(bs a+bs b)^2)))-S2 fun a b=>PP a b*(Ov a b*∑ A∈range 36,ZZ A*ke (ps a b) (PC a b) (XX A)) := by
    simp only [E1,S2,←sum_sub_distrib]; congr! 2 with a ha b hb
    --> a : ℕ;  ha : a ∈ range nb;  b : ℕ;  hb : b ∈ range nb
    --> ⊢ PP a b * (Ov a b * (3 / (bs a + bs b) - 2 * bd a b / (bs a + bs b) ^ 2 - ∑ A ∈ range 36, ZZ A * kk (ps a b) (dd A (pc a b 0) (pc a b 1) (pc a b 2)))) = … - …
    have d A:dd A (pc a b 0) (pc a b 1) (pc a b 2)=_:=ddE A (PC a b)
    --> d : ∀ (A : ℕ), dd A (pc a b 0) (pc a b 1) (pc a b 2) = ‖PC a b - XX A‖ ^ 2
    simp only [←OvE,bdE,d,kek (pp a (mem_range.1 ha) b (mem_range.1 hb))]; /-> ⊢ PP a b * (Ov a b * (3 / (bs a + bs b) - … - ∑ x ∈ range 36, ZZ x * kk (ps a b) (‖PC a b - XX x‖ ^ 2))) = PP a b * (Ov a b * (3 / (bs a + bs b) - 2 * ‖BB a - BB b‖ ^ 2 / (bs a + bs b) ^ 2)) - PP a b * (Ov a b * ∑ x ∈ range 36, ZZ x * kk (ps a b) (‖PC a b - XX x‖ ^ 2)) -/ ring
  rw [e1] at l
  --> l : 2 * ((S2 fun a b => PP a b * (ga (bs a + bs b) (BB a) (BB b) * (3 / (bs a + bs b) - 2 * ‖BB a - BB b‖ ^ 2 / (bs a + bs b) ^ 2))) - S2 fun a b => PP a b * (Ov a b * ∑ A ∈ range 36, ZZ A * ke (ps a b) (PC a b) (XX A))) + (E2 + Er) / 2 + En < B
  have M:=sM0 (N:=148) 74
  --> M : 0 < sM 74 148
  linear_combination mul_lt_mul_of_pos_left l M+mul_le_mul_of_nonneg_left q M.le/2
end
noncomputable section
open MeasureTheory Real Finset Numerics
lemma hinge (k t s d:ℝ) (h:|s-t|≤ d): ∃e,0≤ e∧e≤ max 0 (d-|t-k|)∧∀c:ℝ,(if s< k then c*(k-s) else 0)=(if t< k then c*(k-t) else 0)-(if t< k then c else 0)*(s-t)+c*e := by
  refine ⟨(if s< k then k-s else 0)-(if t< k then k-s else 0),by split_ifs <;> linarith,by grind,fun c=>by split_ifs <;> ring⟩
lemma plL (m A) {t s d:ℝ} (h:|s-t|≤ d): pl m A t-ple m A t d-pls m A t*(s-t)≤ pl m A s := by
  simp only [pl,ple,pls,sum_mul,←sum_sub_distrib,cn]; refine sum_le_sum fun j _=>?_
  --> j : ℕ;  x✝ : j ∈ range 28
  --> ⊢ (if t < kn A j then cf m A j * (kn A j - t) else 0) - max 0 (-cf m A j) * max 0 (d - |t - kn A j|) - (if t < kn A j then cf m A j else 0) * (s - t) ≤ if s < kn A j then cf m A j * (kn A j - s) else 0
  obtain ⟨e,a,b,c⟩:=hinge (kn A j) t s d h
  --> e : ℝ;  a : 0 ≤ e;  b : e ≤ max 0 (d - |t - kn A j|)
  --> c : ∀ (c : ℝ), (if s < kn A j then c * (kn A j - s) else 0) = (if t < kn A j then c * (kn A j - t) else 0) - (if t < kn A j then c else 0) * (s - t) + c * e
  rw [c]; /-> ⊢ … ≤ (if t < kn A j then cf m A j * (kn A j - t) else 0) - (if t < kn A j then cf m A j else 0) * (s - t) + cf m A j * e -/ linarith [mul_le_mul (le_max_right 0 (-cf m A j)) b a (le_max_left _ _)]
lemma plU (m A) {t s u:ℝ} (h:t≤ s) (k:s≤ u): pl m A s≤ pu m A t u := by
  have:pl m A s≤ pl m A t-pls m A t*(s-t)+∑ j∈range 28,|cf m A j| *max 0 (u-t-|t-kn A j|) := by
    simp only [pl,pls,sum_mul,←sum_sub_distrib,←sum_add_distrib]; refine sum_le_sum fun j _=>?_
    --> j : ℕ;  x✝ : j ∈ range 28
    --> ⊢ (if s < kn A j then cf m A j * (kn A j - s) else 0) ≤ (if t < kn A j then cf m A j * (kn A j - t) else 0) - (if t < kn A j then cf m A j else 0) * (s - t) + …
    obtain ⟨e,a,b,c⟩:=hinge (kn A j) t s (u-t) (by grind)
    --> e : ℝ;  a : 0 ≤ e;  b : e ≤ max 0 (u - t - |t - kn A j|)
    --> c : ∀ (c : ℝ), (if s < kn A j then c * (kn A j - s) else 0) = (if t < kn A j then c * (kn A j - t) else 0) - (if t < kn A j then c else 0) * (s - t) + c * e
    rw [c]; /-> ⊢ … + cf m A j * e ≤ (if t < kn A j then cf m A j * (kn A j - t) else 0) - (if t < kn A j then cf m A j else 0) * (s - t) + … -/ linarith [mul_le_mul (le_abs_self (cf m A j)) b a (abs_nonneg _)]
  unfold pu; /-> ⊢ pl m A s ≤ pl m A t + |pls m A t| * (u - t) + ∑ j ∈ range 28, |cf m A j| * max 0 (u - t - |t - kn A j|) -/ linarith [mul_le_mul (neg_le_abs (pls m A t)) (sub_le_sub_right k t) (sub_nonneg.2 h) (abs_nonneg _)]
lemma boysT (x y:ℝ): boys 0 x-(y-x)*boys 1 x≤ boys 0 y := by
  unfold boys
  rw [←intervalIntegral.integral_const_mul,←intervalIntegral.integral_sub]
  refine intervalIntegral.integral_mono zero_le_one ?_ ?_ fun t=>?_
  any_goals exact Continuous.intervalIntegrable (by fun_prop) _ _
  have:=mul_le_mul_of_nonneg_left (add_one_le_exp (-y*t^2- -x*t^2)) (exp_pos (-x*t^2)).le
  rw [←exp_add,add_sub_cancel] at this; beta_reduce; linear_combination this
lemma invT {r t d:ℝ} (z:0≤ r) (h:|r^2-t|≤ d) (k:2*d< t): 0< r∧1/r≤(1+0.7*(d/t)^2)/√t-1/(2*t*√t)*(r^2-t) := by
  obtain ⟨a,b⟩:=abs_le.1 h
  --> a : -d ≤ r ^ 2 - t;  b : r ^ 2 - t ≤ d
  obtain ⟨s,p,rfl⟩:∃s:ℝ,0< s∧s^2=t:=⟨√t,sqrt_pos.2 (by linarith),sq_sqrt (by linarith)⟩
  --> ⊢ 0 < r ∧ 1 / r ≤ (1 + 0.7 * (d / s ^ 2) ^ 2) / √(s ^ 2) - 1 / (2 * s ^ 2 * √(s ^ 2)) * (r ^ 2 - s ^ 2)
  have q:0.7*s≤ r:=le_of_sq_le_sq (by nlinarith) z
  have r0:0< r:=by linarith
  refine ⟨r0,?_⟩
  --> ⊢ 1 / r ≤ (1 + 0.7 * (d / s ^ 2) ^ 2) / √(s ^ 2) - 1 / (2 * s ^ 2 * √(s ^ 2)) * (r ^ 2 - s ^ 2)
  rw [sqrt_sq p.le,div_pow]; grw [←sq_le_sq' a b]
  --> ⊢ 1 / r ≤ (1 + 0.7 * ((r ^ 2 - s ^ 2) ^ 2 / (s ^ 2) ^ 2)) / s - 1 / (2 * s ^ 2 * s) * (r ^ 2 - s ^ 2)
  obtain ⟨e,e0,he⟩:∃e,0≤ e∧r=0.7*s+e:=⟨r-0.7*s,by linarith,by ring⟩
  have w:0≤1.4*r*(r+s)^2-s^2*(r+2*s):=by rw [he]; ring_nf; /-> ⊢ 0 ≤ s * e ^ 2 * (287 / 50) + s ^ 2 * e * (3189 / 500) + s ^ 3 * (661 / 5000) + e ^ 3 * (7 / 5) -/ positivity
  rw [←sub_nonneg]
  --> ⊢ 0 ≤ (1 + 0.7 * ((r ^ 2 - s ^ 2) ^ 2 / (s ^ 2) ^ 2)) / s - 1 / (2 * s ^ 2 * s) * (r ^ 2 - s ^ 2) - 1 / r
  refine (mul_nonneg w (show 0≤(r-s)^2/(2*r*s^5) by positivity)).trans_eq ?_
  --> ⊢ (1.4 * r * (r + s) ^ 2 - s ^ 2 * (r + 2 * s)) * ((r - s) ^ 2 / (2 * r * s ^ 5)) = …
  field_simp; /-> ⊢ (1.4 * r * (r + s) ^ 2 - s ^ 2 * (r + s * 2)) * (r - s) ^ 2 = r * (2 * (s ^ 4 + 0.7 * (r ^ 2 - s ^ 2) ^ 2) - s ^ 2 * (r ^ 2 - s ^ 2)) - s ^ 5 * 2 -/ ring
structure Ba:Prop where
  q:∀a<288,0≤ qq a∧0< sg a
  m:0.55≤ mu
  r:∀A<36,0< RR A∧RR A≤20∧0≤ ZZ A∧|X0 A|≤20∧|X1 A|≤20∧|X2 A|≤20
  k:∀A<36,∀j<28,kn A j≤ RR A^2
lemma pl0 (B:Ba) (m) {A t} (h:A<36) (k:RR A^2≤ t): pl m A t=0 := sum_eq_zero fun j l=>if_neg ((B.k A h j (mem_range.1 l)).trans k).not_gt
def Ph (s A:ℕ) (x:Space):ℝ := ∑ g∈range 8,qq (8*A+g)*ke (SS s+sg (8*A+g)) x (XX A)
def FA (m s A:ℕ) (x:Space):ℝ := pl m A (‖x-XX A‖^2)+if m=0 then Ph s A x-ZZ A/max ‖x-XX A‖ (RR A) else 0
lemma minor (B:Ba) (m s j) {A} (a:A<36) {t d:ℝ} (x:Space) (h:|‖x-XX A‖^2-t|≤ d): va m s A j t d-vb m s A j t d*(‖x-XX A‖^2-t)≤ FA m s A x := by
  have P:ta A j s-tb A j s*‖x-XX A‖^2≤ Ph s A x := by
    simp only [ta,tb,Ph,sum_mul,←sum_add_distrib,←sum_sub_distrib]; refine sum_le_sum fun g l=>?_
    --> g : ℕ;  l : g ∈ range 8
    --> ⊢ qq (8 * A + g) * kk (SS s + sg (8 * A + g)) (tg j) + qq (8 * A + g) * (2 / √π / √(SS s + sg (8 * A + g)) * boys 1 (tg j / (SS s + sg (8 * A + g))) / (SS s + sg (8 * A + g))) * tg j - qq (8 * A + g) * (2 / √π / √(SS s + sg (8 * A + g)) * boys 1 (tg j / (SS s + sg (8 * A + g))) / (SS s + sg (8 * A + g))) * ‖x - XX A‖ ^ 2 ≤ qq (8 * A + g) * ke (SS s + sg (8 * A + g)) x (XX A)
    obtain ⟨u,v⟩:=B.q (8*A+g) (by have:=mem_range.1 l; /-> this : g < 8  ⊢ 8 * A + g < 288 -/ omega)
    --> u : 0 ≤ qq (8 * A + g);  v : 0 < sg (8 * A + g)
    rw [kek (show 0< SS s+sg (8*A+g) from add_pos (exp_pos _) v)]; unfold kk
    --> ⊢ qq (8 * A + g) * (2 / √π / √(SS s + sg (8 * A + g)) * boys 0 (tg j / (SS s + sg (8 * A + g)))) + … - … ≤ qq (8 * A + g) * (2 / √π / √(SS s + sg (8 * A + g)) * boys 0 (‖x - XX A‖ ^ 2 / (SS s + sg (8 * A + g))))
    generalize SS s+sg (8*A+g)=w
    --> w : ℝ
    --> ⊢ qq (8 * A + g) * (2 / √π / √w * boys 0 (tg j / w)) + qq (8 * A + g) * (2 / √π / √w * boys 1 (tg j / w) / w) * tg j - qq (8 * A + g) * (2 / √π / √w * boys 1 (tg j / w) / w) * ‖x - XX A‖ ^ 2 ≤ qq (8 * A + g) * (2 / √π / √w * boys 0 (‖x - XX A‖ ^ 2 / w))
    linear_combination mul_le_mul_of_nonneg_left (boysT (tg j/w) (‖x-XX A‖^2/w)) (show 0≤ qq (8*A+g)*(2/√π/√w) by positivity)
  obtain ⟨R,-,Z,-⟩:=B.r A a
  --> R : 0 < RR A;  Z : 0 ≤ ZZ A
  unfold va vb FA
  have z:=norm_nonneg (x-XX A)
  --> z : 0 ≤ ‖x - XX A‖  ⊢ (long)
  generalize ‖x-XX A‖=r at *
  --> r : ℝ;  h : |r ^ 2 - t| ≤ d;  P : ta A j s - tb A j s * r ^ 2 ≤ Ph s A x;  z : 0 ≤ r  ⊢ (long)
  have Q:(if RR A^2< t-d then 0 else pl m A t-ple m A t d)-(if RR A^2< t-d then 0 else pls m A t)*(r^2-t)≤ pl m A (r^2) := by
    split_ifs
    --> h✝ : RR A ^ 2 < t - d  ⊢ 0 - 0 * (r ^ 2 - t) ≤ pl m A (r ^ 2)
    · rw [pl0 B m a (by linarith [(abs_le.1 h).1])]; /-> ⊢ 0 - 0 * (r ^ 2 - t) ≤ 0 -/ simp
    --> h✝ : ¬RR A ^ 2 < t - d  ⊢ pl m A t - ple m A t d - pls m A t * (r ^ 2 - t) ≤ pl m A (r ^ 2)
    · exact plL m A h
  by_cases e:m=0
  swap
  --> e : ¬m = 0  ⊢ (long)
  · simp only [if_neg e]; /-> ⊢ (if RR A ^ 2 < t - d then 0 else pl m A t - ple m A t d) + 0 - ((if RR A ^ 2 < t - d then 0 else pls m A t) + 0) * (r ^ 2 - t) ≤ pl m A (r ^ 2) + 0 -/ linarith
  --> e : m = 0  ⊢ (long)
  simp only [if_pos e]
  --> ⊢ (if RR A ^ 2 < t - d then 0 else pl m A t - ple m A t d) + (ta A j s - tb A j s * t - ZZ A * if 2 * d < t ∧ RR A ^ 2 < t then (1 + 0.7 * (d / t) ^ 2) / √t else 1 / RR A) - ((if RR A ^ 2 < t - d then 0 else pls m A t) + (tb A j s - ZZ A * if 2 * d < t ∧ RR A ^ 2 < t then 1 / (2 * t * √t) else 0)) * (r ^ 2 - t) ≤ pl m A (r ^ 2) + (Ph s A x - ZZ A / max r (RR A))
  by_cases c:2*d< t∧RR A^2< t
  --> c : 2 * d < t ∧ RR A ^ 2 < t
  · simp only [if_pos c]; obtain ⟨u,v⟩:=invT z h c.1
    --> u : 0 < r;  v : 1 / r ≤ (1 + 0.7 * (d / t) ^ 2) / √t - 1 / (2 * t * √t) * (r ^ 2 - t)
    --> ⊢ … + (ta A j s - tb A j s * t - ZZ A * ((1 + 0.7 * (d / t) ^ 2) / √t)) - (… + (tb A j s - ZZ A * (1 / (2 * t * √t)))) * (r ^ 2 - t) ≤ …
    linear_combination P+Q+mul_le_mul_of_nonneg_left ((one_div_le_one_div_of_le u (le_max_left r (RR A))).trans v) Z
  --> c : ¬(2 * d < t ∧ RR A ^ 2 < t)
  · simp only [if_neg c]
    --> ⊢ … + (ta A j s - tb A j s * t - ZZ A * (1 / RR A)) - (… + (tb A j s - ZZ A * 0)) * (r ^ 2 - t) ≤ …
    linear_combination P+Q+mul_le_mul_of_nonneg_left (one_div_le_one_div_of_le R (le_max_right r (RR A))) Z
def Good (m:ℕ) (p:Space):Prop := ∃s,0≤(if m=0 then mu-se s else 0.99982)+∑ A∈range 36,FA m s A p
lemma leafG (B:Ba) {m s x y z u v w} (p:Space) (a:|p 0-x|≤ u) (b:|p 1-y|≤ v) (c:|p 2-z|≤ w) (h:0< leaf m s x y z u v w): Good m p := by
  have K (e f g k:ℝ):|e*(2*(p 0-x))+f*(2*(p 1-y))+g*(2*(p 2-z))+k*((p 0-x)^2+(p 1-y)^2+(p 2-z)^2)|≤2*(|e| *u+|f| *v+|g| *w)+|k| *(u^2+v^2+w^2) := by
    grw [abs_add_le,abs_add_le,abs_add_le]; simp only [abs_mul]; grw [abs_add_le,abs_add_le]; simp only [abs_pow,abs_two]; grw [a,b,c]; /-> ⊢ |e| * (2 * u) + |f| * (2 * v) + |g| * (2 * w) + |k| * (u ^ 2 + v ^ 2 + w ^ 2) ≤ … -/ linarith
  let t A:=dd A x y z
  let d A:=2*(|x-X0 A| *u+|y-X1 A| *v+|z-X2 A| *w)+(u^2+v^2+w^2)
  let j A:=if m=0 then look 10 0 (t A) else 0
  let β A:=vb m s A (j A) (t A) (d A)
  have e A:‖p-XX A‖^2-t A=(x-X0 A)*(2*(p 0-x))+(y-X1 A)*(2*(p 1-y))+(z-X2 A)*(2*(p 2-z))+((p 0-x)^2+(p 1-y)^2+(p 2-z)^2):=by simp only [←ddE,t,dd]; /-> ⊢ (p.ofLp 0 - X0 A) ^ 2 + (p.ofLp 1 - X1 A) ^ 2 + (p.ofLp 2 - X2 A) ^ 2 - ((x - X0 A) ^ 2 + (y - X1 A) ^ 2 + (z - X2 A) ^ 2) = … -/ ring
  have H:=sum_le_sum fun A (l:A∈range 36)=>minor B m s (j A) (mem_range.1 l) (t:=t A) (d:=d A) p (by rw [e]; /-> A : ℕ;  l : A ∈ range 36  ⊢ |(x - X0 A) * (2 * (p.ofLp 0 - x)) + (y - X1 A) * (2 * (p.ofLp 1 - y)) + (z - X2 A) * (2 * (p.ofLp 2 - z)) + ((p.ofLp 0 - x) ^ 2 + (p.ofLp 1 - y) ^ 2 + (p.ofLp 2 - z) ^ 2)| ≤ d A -/ simpa only [abs_one,one_mul] using K (x-X0 A) (y-X1 A) (z-X2 A) 1)
  --> H : ∑ i ∈ range 36, (va m s i (j i) (t i) (d i) - vb m s i (j i) (t i) (d i) * (‖p - XX i‖ ^ 2 - t i)) ≤ ∑ i ∈ range 36, FA m s i p
  have L:∑ A∈range 36,β A*(‖p-XX A‖^2-t A)≤_:=le_of_eq_of_le (by simp only [e,sum_mul,←sum_add_distrib]; congr! 1; ring) (abs_le.1 (K (∑ A∈range 36,β A*(x-X0 A)) (∑ A∈range 36,β A*(y-X1 A)) (∑ A∈range 36,β A*(z-X2 A)) (∑ A∈range 36,β A))).2
  --> L : ∑ A ∈ range 36, β A * (‖p - XX A‖ ^ 2 - t A) ≤ 2 * (|∑ A ∈ range 36, β A * (x - X0 A)| * u + |∑ A ∈ range 36, β A * (y - X1 A)| * v + |∑ A ∈ range 36, β A * (z - X2 A)| * w) + |∑ A ∈ range 36, β A| * (u ^ 2 + v ^ 2 + w ^ 2)
  rw [sum_sub_distrib] at H
  --> H : ∑ x ∈ range 36, va m s x (j x) (t x) (d x) - ∑ x ∈ range 36, vb m s x (j x) (t x) (d x) * (‖p - XX x‖ ^ 2 - t x) ≤ ∑ i ∈ range 36, FA m s i p
  simp only [leaf,β,j,d,t] at h H L
  exact ⟨s,by linarith⟩
lemma treeG (B:Ba) (m) (p:Space) (d): ∀{s x y z u v w},|p 0-x|≤ u→|p 1-y|≤ v→|p 2-z|≤ w→tree d m s x y z u v w=0→Good m p := by
  have S {p x u:ℝ} (h:|p-x|≤ u):|p-(x+u/2)|≤ u/2∨|p-(x-u/2)|≤ u/2:=by grind
  induction d with
  --> ⊢ ∀ {s : ℕ} {x : (fun x => ℝ) 0} {y : (fun x => ℝ) 1} {z : (fun x => ℝ) 2} {u : (fun x => ℝ) 0} {v : (fun x => ℝ) 1} {w : (fun x => ℝ) 2}, |p.ofLp 0 - x| ≤ u → |p.ofLp 1 - y| ≤ v → |p.ofLp 2 - z| ≤ w → tree 0 m s x y z u v w = 0 → Good m p
  | zero=>intro s x y z u v w a b c h; rw [tree] at h; /-> s : ℕ;  x y z u v w : ℝ;  a : |p.ofLp 0 - x| ≤ u;  b : |p.ofLp 1 - y| ≤ v;  c : |p.ofLp 2 - z| ≤ w -/ simp at h
  | succ d ih=>
    --> ih : ∀ {s : ℕ} {x : (fun x => ℝ) 0} {y : (fun x => ℝ) 1} {z : (fun x => ℝ) 2} {u : (fun x => ℝ) 0} {v : (fun x => ℝ) 1} {w : (fun x => ℝ) 2}, |p.ofLp 0 - x| ≤ u → |p.ofLp 1 - y| ≤ v → |p.ofLp 2 - z| ≤ w → tree d m s x y z u v w = 0 → Good m p
    --> ⊢ ∀ {s : ℕ} {x : (fun x => ℝ) 0} {y : (fun x => ℝ) 1} {z : (fun x => ℝ) 2} {u : (fun x => ℝ) 0} {v : (fun x => ℝ) 1} {w : (fun x => ℝ) 2}, |p.ofLp 0 - x| ≤ u → |p.ofLp 1 - y| ≤ v → |p.ofLp 2 - z| ≤ w → tree (d + 1) m s x y z u v w = 0 → Good m p
    intro s x y z u v w a b c h; rw [tree] at h
    --> s : ℕ;  x y z u v w : ℝ;  a : |p.ofLp 0 - x| ≤ u;  b : |p.ofLp 1 - y| ≤ v;  c : |p.ofLp 2 - z| ≤ w
    simp only [Nat.add_one_ne_zero,if_false,dite_false,Nat.add_sub_cancel] at h
    generalize (if m=0∧(d+1)%3=0 then sel (d+1) s x y z else s)=q at h
    --> q : ℕ
    --> h : (if 0 < leaf m q x y z u v w then 0 else if v < u * 1.01 ∧ w < u * 1.01 then if tree d m q (x - u / 2) y z (u / 2) v w = 0 then tree d m q (x + u / 2) y z (u / 2) v w else 1 else if w < v * 1.01 then if tree d m q x (y - v / 2) z u (v / 2) w = 0 then tree d m q x (y + v / 2) z u (v / 2) w else 1 else if tree d m q x y (z - w / 2) u v (w / 2) = 0 then tree d m q x y (z + w / 2) u v (w / 2) else 1) = 0
    split_ifs at h
    --> h✝ : 0 < leaf m q x y z u v w;  h : 0 = 0
    · exact leafG B p a b c ‹_›
    --> h✝² : ¬0 < leaf m q x y z u v w;  h✝¹ : v < u * 1.01 ∧ w < u * 1.01
    --> h✝ : tree d m q (x - u / 2) y z (u / 2) v w = 0;  h : tree d m q (x + u / 2) y z (u / 2) v w = 0
    · rcases S a with a|a; /-> a : |p.ofLp 0 - (x + u / 2)| ≤ u / 2 -/ exacts [ih a b c h,ih (s:=q) a b c ‹_›]
    --> h✝³ : ¬0 < leaf m q x y z u v w;  h✝² : ¬(v < u * 1.01 ∧ w < u * 1.01);  h✝¹ : w < v * 1.01
    --> h✝ : tree d m q x (y - v / 2) z u (v / 2) w = 0;  h : tree d m q x (y + v / 2) z u (v / 2) w = 0
    · rcases S b with b|b; /-> b : |p.ofLp 1 - (y + v / 2)| ≤ v / 2 -/ exacts [ih a b c h,ih (s:=q) a b c ‹_›]
    --> h✝³ : ¬0 < leaf m q x y z u v w;  h✝² : ¬(v < u * 1.01 ∧ w < u * 1.01);  h✝¹ : ¬w < v * 1.01
    --> h✝ : tree d m q x y (z - w / 2) u v (w / 2) = 0;  h : tree d m q x y (z + w / 2) u v (w / 2) = 0
    · rcases S c with c|c; /-> c : |p.ofLp 2 - (z + w / 2)| ≤ w / 2 -/ exacts [ih a b c h,ih (s:=q) a b c ‹_›]
lemma cover {x:ℝ} (h:|x|≤300): ∃i<20,|x-(eg i+eg (i+1))/2|≤(eg (i+1)-eg i)/2 := by
  by_contra! c
  --> c : ∀ i < 20, (eg (i + 1) - eg i) / 2 < |x - (eg i + eg (i + 1)) / 2|  ⊢ False
  have s i (l:i<20) (k:eg i≤ x):eg (i+1)< x:=by have:=c i l; clear c; /-> this : (eg (i + 1) - eg i) / 2 < |x - (eg i + eg (i + 1)) / 2| -/ grind
  have t i:i<20→eg i≤ x:=by
    induction i with
    --> ⊢ 0 < 20 → eg 0 ≤ x
    | zero=>intro _; /-> a✝ : 0 < 20 -/ simpa [eg] using (abs_le.1 h).1
    --> ih : i < 20 → eg i ≤ x  ⊢ i + 1 < 20 → eg (i + 1) ≤ x
    | succ i ih=>exact fun l=>(s i (by omega) (ih (by omega))).le
  have:=s 19 (by simp) (t 19 (by simp)); simp [eg] at this; /-> this : 300 < x -/ linarith [le_abs_self x]
lemma allG (B:Ba) {m} (h:∀i<400,∀k<20,tree 60 m 0 ((eg (i/20)+eg (i/20+1))/2) ((eg (i%20)+eg (i%20+1))/2) ((eg k+eg (k+1))/2) ((eg (i/20+1)-eg (i/20))/2) ((eg (i%20+1)-eg (i%20))/2) ((eg (k+1)-eg k)/2)=0) (p): Good m p := by
  by_cases! c:∀i,|p i|≤300
  --> c : ∀ (i : Fin 3), |p.ofLp i| ≤ 300
  · obtain ⟨i,_,a⟩:=cover (c 0); obtain ⟨j,_,b⟩:=cover (c 1); obtain ⟨k,l,c⟩:=cover (c 2)
    --> i : ℕ;  left✝¹ : i < 20;  a : |p.ofLp 0 - (eg i + eg (i + 1)) / 2| ≤ (eg (i + 1) - eg i) / 2;  j : ℕ
    --> left✝ : j < 20;  b : |p.ofLp 1 - (eg j + eg (j + 1)) / 2| ≤ (eg (j + 1) - eg j) / 2;  k : ℕ
    --> l : k < 20;  c : |p.ofLp 2 - (eg k + eg (k + 1)) / 2| ≤ (eg (k + 1) - eg k) / 2
    have:=h (20*i+j) (by omega) k l
    --> this : tree 60 m 0 ((eg ((20 * i + j) / 20) + eg ((20 * i + j) / 20 + 1)) / 2) ((eg ((20 * i + j) % 20) + eg ((20 * i + j) % 20 + 1)) / 2) ((eg k + eg (k + 1)) / 2) ((eg ((20 * i + j) / 20 + 1) - eg ((20 * i + j) / 20)) / 2) ((eg ((20 * i + j) % 20 + 1) - eg ((20 * i + j) % 20)) / 2) ((eg (k + 1) - eg k) / 2) = 0
    rw [show (20*i+j)/20=i by omega,show (20*i+j)%20=j by omega] at this
    --> this : tree 60 m 0 ((eg i + eg (i + 1)) / 2) ((eg j + eg (j + 1)) / 2) ((eg k + eg (k + 1)) / 2) ((eg (i + 1) - eg i) / 2) ((eg (j + 1) - eg j) / 2) ((eg (k + 1) - eg k) / 2) = 0
    exact treeG B m p 60 a b c this
  --> c : ∃ i, 300 < |p.ofLp i|
  obtain ⟨i,c⟩:=c
  --> i : Fin 3;  c : 300 < |p.ofLp i|
  have F s:∑ A∈range 36,ZZ A*(-1/280)≤∑ A∈range 36,FA m s A p:=sum_le_sum fun A a=>by
    --> s A : ℕ;  a : A ∈ range 36  ⊢ ZZ A * (-1 / 280) ≤ FA m s A p
    rw [mem_range] at a
    --> a : A < 36
    obtain ⟨R,R2,Z,x,y,z⟩:=B.r A a
    --> R : 0 < RR A;  R2 : RR A ≤ 20;  Z : 0 ≤ ZZ A;  x : |X0 A| ≤ 20;  y : |X1 A| ≤ 20;  z : |X2 A| ≤ 20
    have u:|XX A i|≤20:=by fin_cases i; /-> c : 300 < |p.ofLp ((fun i => i) ⟨0, ⋯⟩)|  ⊢ |(XX A).ofLp ((fun i => i) ⟨0, ⋯⟩)| ≤ 20 -/ exacts [x,y,z]
    have v:|p i-XX A i|≤‖p-XX A‖:=PiLp.norm_apply_le (p-XX A) i
    have w:280≤‖p-XX A‖:=by linarith [abs_sub_abs_le_abs_sub (p i) (XX A i)]
    have:0≤ Ph s A p:=sum_nonneg fun g l=>mul_nonneg (B.q _ (by have:=mem_range.1 l; omega)).1 (ke0 ..)
    have:=div_le_div_of_nonneg_left Z (by norm_num) (w.trans (le_max_left _ (RR A)))
    --> this : ZZ A / max ‖p - XX A‖ (RR A) ≤ ZZ A / 280
    rw [FA,pl0 B m a (by gcongr; linarith)]; /-> ⊢ ZZ A * (-1 / 280) ≤ 0 + if m = 0 then Ph s A p - ZZ A / max ‖p - XX A‖ (RR A) else 0 -/ split_ifs <;> linarith
  have Z:∑ A∈range 36,ZZ A=148:=by norm_num [sum_range_succ,ZZ]
  have S:se 100000≤0.01 := by
    have a:2/√π≤2:=div_le_self (by simp) (one_le_sqrt.2 (by linarith [pi_gt_three]))
    have s:10000≤ SS 100000:=le_trans (by norm_num) (add_one_le_exp _)
    have b:100≤√(SS 100000+SS 100000):=le_sqrt_of_sq_le (by linarith)
    rw [se,kk,zero_div,show boys 0 0=1 by simp [boys]]; grw [a,←b]; /-> ⊢ 2 / 100 * 1 / 2 ≤ 1e-2 -/ norm_num
  have:=F 100000; rw [←sum_mul,Z] at this
  --> this : 148 * (-1 / 280) ≤ ∑ A ∈ range 36, FA m 100000 A p
  exact ⟨100000,by split_ifs <;> linarith [B.m]⟩
end
noncomputable section
open MeasureTheory Real Finset Numerics
def QF (A l i:ℕ) (z:ℝ) (b:ℕ→ℝ):ℝ := ∑ j∈range 5,∑ k∈range 5,(if j=0 then z else b (j-1))*VV A l i j k*(if k=0 then z else b (k-1))
lemma stepQ {A l i} (h:psd 6 (loc A l i)) (z y:ℝ) (b): QF A l i z b≤ cl A l (i/2)*(y-z)^2-dz A l i*y^2+QF A l (i+1) y (fun k=>b k+fz A l i (k+1)*y) := by
  have:=h fun j=>if j=0 then z else if j=5 then y else b (j-1)
  --> this : 0 ≤ ∑ i_1 ∈ range 6, ∑ j ∈ range 6, (if i_1 = 0 then z else if i_1 = 5 then y else b (i_1 - 1)) * loc A l i i_1 j * if j = 0 then z else if j = 5 then y else b (j - 1)
  have f:fz A l i 0=1:=by simp [fz]
  simp [QF,loc,gm,sum_range_succ,f] at this ⊢
  linear_combination this
structure Ra (A:ℕ):Prop where
  g:0< rr A 0∧q0 A*rr A 0≤(0.000005-pu 1 A 0 (rr A 0^2))/2∧∀i<12000,0< hh A i∧0< rr A i∧0≤ wl A i∧∀l<3,0≤ cl A l i
  v:∀l<3,q0 A*rr A 0^2≤ VV A l 0 0 0∧∀i<24000,psd 6 (loc A l i)
def Wr (A:ℕ) (r:ℝ):ℝ := (0.000005-pl 1 A (r^2))/2
def Qr (A:ℕ) (r:ℝ):ℝ := ZZ A*r+(pl 0 A (r^2)-ZZ A/RR A)*r^2
@[fun_prop] lemma plc (m A): Continuous (pl m A) := by
  refine continuous_finset_sum _ fun j _=>(show Continuous fun t=>cf m A j*max 0 (kn A j-t) by fun_prop).congr fun t=>?_
  --> j : ℕ;  x✝ : j ∈ range 28;  t : ℝ
  --> ⊢ cf m A j * max 0 (kn A j - t) = if t < kn A j then cf m A j * (kn A j - t) else 0
  split_ifs; rw [max_eq_right (by linarith)]; /-> h✝ : ¬t < kn A j  ⊢ cf m A j * max 0 (kn A j - t) = 0 -/ rw [max_eq_left (by linarith),mul_zero]
@[fun_prop] lemma Wc (A): Continuous (Wr A) := by unfold Wr; /-> ⊢ Continuous fun r => (5e-6 - pl 1 A (r ^ 2)) / 2 -/ fun_prop
@[fun_prop] lemma Qc (A): Continuous (Qr A) := by unfold Qr; /-> ⊢ Continuous fun r => ZZ A * r + (pl 0 A (r ^ 2) - ZZ A / RR A) * r ^ 2 -/ fun_prop
def bf (A l:ℕ) (a:ℝ→ℝ) (n k:ℕ):ℝ := if l<2 then ∑ i∈range n,ff A l k i/hh A i*∫ r in rr A i..rr A (i+1),a r else 0
def wA (A:ℕ) (x:Space):ℝ := if ‖x‖≤ RR A then Wr A ‖x‖ else 0
def UA (A:ℕ) (x:Space):ℝ := ZZ A*(1/‖x‖)+(pl 0 A (‖x‖^2)-ZZ A/max ‖x‖ (RR A))
section
variable (B:Ba) {A:ℕ} (hA:A<36) (H:Ra A)
include B hA
lemma UAl: LocallyIntegrable (UA A) := by
  have:=(B.r A hA).1
  --> this : 0 < RR A
  exact (locC.smul (ZZ A)).add (Continuous.locallyIntegrable (by fun_prop (disch:=intro x; /-> x : Space  ⊢ max ‖x‖ (RR A) ≠ 0 -/ positivity)))
include H
lemma firstC: 0≤ q0 A∧∀r,0< r→ r≤ rr A 0→q0 A*r≤ Wr A r∧Qr A r≤ q0 A*r := by
  obtain ⟨R,-,Z,-⟩:=B.r A hA; obtain ⟨p,q,-⟩:=H.g
  --> R : 0 < RR A;  Z : 0 ≤ ZZ A;  p : 0 < rr A 0;  q : q0 A * rr A 0 ≤ (5e-6 - pu 1 A 0 (rr A 0 ^ 2)) / 2
  have z:0≤ q0 A:=by unfold q0; /-> ⊢ 0 ≤ ZZ A + |pu 0 A 0 (rr A 0 ^ 2)| * rr A 0 -/ positivity
  refine ⟨z,fun r a b=>?_⟩
  --> r : ℝ;  a : 0 < r;  b : r ≤ rr A 0
  have u m:=plU m A (sq_nonneg r) (pow_le_pow_left₀ a.le b 2)
  --> u : ∀ (m : ℕ), pl m A (r ^ 2) ≤ pu m A 0 (rr A 0 ^ 2)
  constructor
  --> ⊢ q0 A * r ≤ Wr A r
  · unfold Wr; /-> ⊢ q0 A * r ≤ (5e-6 - pl 1 A (r ^ 2)) / 2 -/ linarith [u 1,mul_le_mul_of_nonneg_left b z]
  --> ⊢ Qr A r ≤ q0 A * r
  have v:pl 0 A (r^2)-ZZ A/RR A≤|pu 0 A 0 (rr A 0^2)|:=by linarith [(u 0).trans (le_abs_self _),div_nonneg Z R.le]
  unfold Qr q0; /-> ⊢ ZZ A * r + (pl 0 A (r ^ 2) - ZZ A / RR A) * r ^ 2 ≤ (ZZ A + |pu 0 A 0 (rr A 0 ^ 2)| * rr A 0) * r -/ linear_combination mul_le_mul_of_nonneg_left (mul_le_mul v b a.le (abs_nonneg _)) a.le
lemma later {i r} (l:i<12000) (a:rr A i< r) (b:r≤ rr A (i+1)): wl A i≤ Wr A r∧Qr A r≤ qu A i := by
  obtain ⟨-,p,-⟩:=H.g.2.2 i l
  --> p : 0 < rr A i
  have u m:=plU m A (pow_le_pow_left₀ p.le a.le 2) (pow_le_pow_left₀ (p.trans a).le b 2)
  --> u : ∀ (m : ℕ), pl m A (r ^ 2) ≤ pu m A (rr A i ^ 2) (rr A (i + 1) ^ 2)
  constructor
  --> ⊢ wl A i ≤ Wr A r
  · unfold wl Wr; /-> ⊢ (5e-6 - pu 1 A (rr A i ^ 2) (rr A (i + 1) ^ 2)) / 2 ≤ (5e-6 - pl 1 A (r ^ 2)) / 2 -/ linarith [u 1]
  --> ⊢ Qr A r ≤ qu A i
  simp only [Qr,qu]; grw [u 0]
  --> ⊢ ZZ A * r + (pu 0 A (rr A i ^ 2) (rr A (i + 1) ^ 2) - ZZ A / RR A) * r ^ 2 ≤ ZZ A * rr A i + (pu 0 A (rr A i ^ 2) (rr A (i + 1) ^ 2) - ZZ A / RR A) * rr A i ^ 2 + max 0 (ZZ A + 2 * (pu 0 A (rr A i ^ 2) (rr A (i + 1) ^ 2) - ZZ A / RR A) * rr A i) * (rr A (i + 1) - rr A i) + |pu 0 A (rr A i ^ 2) (rr A (i + 1) ^ 2) - ZZ A / RR A| * (rr A (i + 1) - rr A i) ^ 2
  generalize pu 0 A _ _-ZZ A/RR A=c
  --> c : ℝ
  --> ⊢ ZZ A * r + c * r ^ 2 ≤ ZZ A * rr A i + c * rr A i ^ 2 + max 0 (ZZ A + 2 * c * rr A i) * (rr A (i + 1) - rr A i) + |c| * (rr A (i + 1) - rr A i) ^ 2
  have x:=sub_le_sub_right b (rr A i); have y:=sub_nonneg.2 a.le
  --> x : r - rr A i ≤ rr A (i + 1) - rr A i;  y : 0 ≤ r - rr A i
  linear_combination mul_le_mul (le_max_right 0 (ZZ A+2*c*rr A i)) x y (le_max_left _ _)+mul_le_mul (le_abs_self c) (pow_le_pow_left₀ y x 2) (sq_nonneg _) (abs_nonneg _)
lemma Wpos (r) (p:0< r) (i): i≤12000→ r≤ rr A i→0≤ Wr A r := by
  induction i with
  --> ⊢ 0 ≤ 12000 → r ≤ rr A 0 → 0 ≤ Wr A r
  | zero=>exact fun _ k=>(mul_nonneg (firstC B hA H).1 p.le).trans ((firstC B hA H).2 r p k).1
  --> ih : i ≤ 12000 → r ≤ rr A i → 0 ≤ Wr A r  ⊢ i + 1 ≤ 12000 → r ≤ rr A (i + 1) → 0 ≤ Wr A r
  | succ i ih=>exact fun l k=>(le_or_gt r (rr A i)).elim (ih (by omega)) fun a=>(H.g.2.2 i l).2.2.1.trans (later B hA H l a k).1
lemma radial (l) (l3:l<3) (a b:ℝ→ℝ) (d:∀r,HasDerivAt a (b r) r) (c:Continuous b): -∑ k∈range 4,bf A l a 12000 k^2≤∫ r in 0..RR A,rad (Wr A) (Qr A) l a b r := by
  have ca:Continuous a:=continuous_iff_continuousAt.2 fun r=>(d r).continuousAt
  have cr:Continuous (rad (Wr A) (Qr A) l a b):=by unfold rad; /-> ⊢ Continuous fun r => Wr A r * r ^ 2 * b r ^ 2 - (Qr A r - ↑l * (↑l + 1) * Wr A r) * a r ^ 2 -/ fun_prop
  have cP:Continuous fun r=>Wr A r*r^2:=by fun_prop
  have cQ:Continuous fun r=>Qr A r-l*(l+1)*Wr A r:=by fun_prop
  have K n:n≤12000→ -QF A l (2*n) (a (rr A n)) (bf A l a n)≤∫ r in 0..rr A n,rad (Wr A) (Qr A) l a b r := by
    induction n with
    | zero=>
      --> ⊢ 0 ≤ 12000 → -QF A l (2 * 0) (a (rr A 0)) (bf A l a 0) ≤ ∫ (r : ℝ) in 0..rr A 0, rad (Wr A) (Qr A) l a b r
      intro _; obtain ⟨z,f⟩:=firstC B hA H
      --> a✝ : 0 ≤ 12000;  z : 0 ≤ q0 A
      --> f : ∀ (r : ℝ), 0 < r → r ≤ rr A 0 → q0 A * r ≤ Wr A r ∧ Qr A r ≤ q0 A * r
      refine le_trans ?_ (cell0 d c H.g.1.le z cP cQ fun r p k=>?_)
      --> ⊢ -QF A l (2 * 0) (a (rr A 0)) (bf A l a 0) ≤ -(q0 A * rr A 0 ^ 2 * a (rr A 0) ^ 2)
      · simp [QF,bf]; /-> ⊢ q0 A * rr A 0 ^ 2 * a (rr A 0) ^ 2 ≤ a (rr A 0) * VV A l 0 0 0 * a (rr A 0) -/ linarith [mul_le_mul_of_nonneg_left (H.v l l3).1 (sq_nonneg (a (rr A 0)))]
      --> r : ℝ;  p : 0 < r;  k : r ≤ rr A 0
      --> ⊢ q0 A * r ^ 3 ≤ Wr A r * r ^ 2 ∧ Qr A r - ↑l * (↑l + 1) * Wr A r ≤ q0 A * r
      obtain ⟨u,v⟩:=f r p k
      --> u : q0 A * r ≤ Wr A r;  v : Qr A r ≤ q0 A * r
      have:=(mul_nonneg z p.le).trans u
      --> this : 0 ≤ Wr A r
      exact ⟨by linarith [mul_le_mul_of_nonneg_left u (sq_nonneg r)],(sub_le_self _ (by positivity)).trans v⟩
    | succ n ih=>
      --> ih : n ≤ 12000 → -QF A l (2 * n) (a (rr A n)) (bf A l a n) ≤ ∫ (r : ℝ) in 0..rr A n, rad (Wr A) (Qr A) l a b r
      --> ⊢ n + 1 ≤ 12000 → -QF A l (2 * (n + 1)) (a (rr A (n + 1))) (bf A l a (n + 1)) ≤ ∫ (r : ℝ) in 0..rr A (n + 1), rad (Wr A) (Qr A) l a b r
      intro k; obtain ⟨h,p,w,z⟩:=H.g.2.2 n k
      --> k : n + 1 ≤ 12000;  h : 0 < hh A n;  p : 0 < rr A n;  w : 0 ≤ wl A n;  z : ∀ l < 3, 0 ≤ cl A l n
      rw [←intervalIntegral.integral_add_adjacent_intervals (cr.intervalIntegrable 0 (rr A n)) (cr.intervalIntegrable _ _)]
      --> ⊢ … ≤ (∫ (x : ℝ) in 0..rr A n, rad (Wr A) (Qr A) l a b x) + ∫ (x : ℝ) in rr A n..rr A (n + 1), rad (Wr A) (Qr A) l a b x
      obtain ⟨m,e⟩:∃m,m=(∫ r in rr A n..rr A (n+1),a r)/hh A n:=⟨_,rfl⟩
      have C:cl A l n*_-ql A l n*hh A n*m^2≤∫ r in rr A n..rr A (n+1),rad (Wr A) (Qr A) l a b r:=cell1 d c (p:=wl A n*rr A n^2) (q:=ql A l n) h cP cQ (fun r x y=>by
        --> r : ℝ;  x : rr A n < r;  y : r ≤ rr A (n + 1)
        --> ⊢ wl A n * rr A n ^ 2 ≤ Wr A r * r ^ 2 ∧ Qr A r - ↑l * (↑l + 1) * Wr A r ≤ ql A l n
        obtain ⟨u,v⟩:=later B hA H k x y
        --> u : wl A n ≤ Wr A r;  v : Qr A r ≤ qu A n
        have:=w.trans u
        --> this : 0 ≤ Wr A r
        unfold ql; constructor <;> gcongr) (z l l3) m e
      --> C : cl A l n * ((m - a (rr A n)) ^ 2 + (a (rr A (n + 1)) - m) ^ 2) - ql A l n * hh A n * m ^ 2 ≤ ∫ (r : ℝ) in rr A n..rr A (n + 1), rad (Wr A) (Qr A) l a b r
      have s:=stepQ ((H.v l l3).2 (2*n) (by omega)) (a (rr A n)) m (bf A l a n)
      --> s : QF A l (2 * n) (a (rr A n)) (bf A l a n) ≤ cl A l (2 * n / 2) * (m - a (rr A n)) ^ 2 - dz A l (2 * n) * m ^ 2 + QF A l (2 * n + 1) m fun k => bf A l a n k + fz A l (2 * n) (k + 1) * m
      have t:=stepQ ((H.v l l3).2 (2*n+1) (by omega)) m (a (rr A (n+1))) (bf A l a (n+1))
      --> t : QF A l (2 * n + 1) m (bf A l a (n + 1)) ≤ cl A l ((2 * n + 1) / 2) * (a (rr A (n + 1)) - m) ^ 2 - dz A l (2 * n + 1) * a (rr A (n + 1)) ^ 2 + QF A l (2 * n + 1 + 1) (a (rr A (n + 1))) fun k => bf A l a (n + 1) k + fz A l (2 * n + 1) (k + 1) * a (rr A (n + 1))
      rw [show (fun k=>bf A l a n k+fz A l (2*n) (k+1)*m)=bf A l a (n+1) by ext k; simp [bf,fz,sum_range_succ,e]; split_ifs <;> ring] at s
      --> s : … ≤ … + QF A l (2 * n + 1) m (bf A l a (n + 1))
      simp [dz,fz,show (2*n+1)/2=n by omega] at s t
      --> s : … ≤ cl A l n * (m - a (rr A n)) ^ 2 - ql A l n * hh A n * m ^ 2 + …
      --> t : … ≤ cl A l n * (a (rr A (n + 1)) - m) ^ 2 + QF A l (2 * n + 1 + 1) (a (rr A (n + 1))) fun k => bf A l a (n + 1) k
      rw [show 2*(n+1)=2*n+1+1 by ring]
      --> ⊢ -QF A l (2 * n + 1 + 1) (a (rr A (n + 1))) (bf A l a (n + 1)) ≤ …
      linear_combination s+t+C+ih (by omega)
  have:=K 12000 le_rfl
  --> this : -QF A l (2 * 12000) (a (rr A 12000)) (bf A l a 12000) ≤ ∫ (r : ℝ) in 0..rr A 12000, rad (Wr A) (Qr A) l a b r
  rw [show rr A 12000=RR A by simp [rr]] at this
  --> this : -QF A l (2 * 12000) (a (RR A)) (bf A l a 12000) ≤ ∫ (r : ℝ) in 0..RR A, rad (Wr A) (Qr A) l a b r
  refine le_of_eq_of_le ?_ this
  --> ⊢ -∑ k ∈ range 4, bf A l a 12000 k ^ 2 = -QF A l (2 * 12000) (a (RR A)) (bf A l a 12000)
  simp [QF,VV,sum_range_succ,sq]
lemma atom: ∃F:Fin 4→ℕ→Space→ℝ,(∀j k,BC (F j k)∧∫ x,F j k x^2=nf A (ll j) k)∧∀u,ContDiff ℝ 1 u→HasCompactSupport u→∃v,
    HI volume (fun x=>wA A (x-XX A)*∑ i,Dk u i x^2-UA A (x-XX A)*u x^2) v ∧ -∑ j,∑ k∈range 4,(∫ x,F j k x*u x)^2≤ v := by
  have g:=H.g.2.2
  --> g : ∀ i < 12000, 0 < hh A i ∧ 0 < rr A i ∧ 0 ≤ wl A i ∧ ∀ l < 3, 0 ≤ cl A l i
  have R:=(B.r A hA).1
  --> R : 0 < RR A
  choose F b n f using fun j k=>stepf j 12000 (rr A) (fun i=>ff A (ll j) k i/hh A i) fun i l=>⟨(g i l).2.1,sub_nonneg.1 (g i l).1.le⟩
  --> F : Fin 4 → ℕ → Space → ℝ;  b : ∀ (j : Fin 4) (k : ℕ), BC (F j k)
  --> n : ∀ (j : Fin 4) (k : ℕ), ∫ (x : Space), F j k x ^ 2 = ∑ i ∈ range 12000, (ff A (ll j) k i / hh A i) ^ 2 * ((rr A i)⁻¹ - (rr A (i + 1))⁻¹)
  --> f : ∀ (j : Fin 4) (k : ℕ) (u : Space → ℝ), BC u → ∫ (x : Space), F j k x * u x = ∑ i ∈ range 12000, ff A (ll j) k i / hh A i * ∫ (t : ℝ) in rr A i..rr A (i + 1), ch u j t
  refine ⟨fun j k x=>F j k (x-XX A),fun j k=>⟨(b j k).sh _,?_⟩,fun u0 c0 s0=>?_⟩
  --> j : Fin 4;  k : ℕ  ⊢ ∫ (x : Space), (fun j k x => F j k (x - XX A)) j k x ^ 2 = nf A (ll j) k
  · rw [integral_sub_right_eq_self (fun x=>F j k x^2),n,nf]; refine sum_congr rfl fun i l=>?_
    --> i : ℕ;  l : i ∈ range 12000
    --> ⊢ (ff A (ll j) k i / hh A i) ^ 2 * ((rr A i)⁻¹ - (rr A (i + 1))⁻¹) = ff A (ll j) k i ^ 2 / (hh A i * rr A i * rr A (i + 1))
    obtain ⟨x,y,-⟩:=g i (mem_range.1 l)
    --> x : 0 < hh A i;  y : 0 < rr A i
    rw [show rr A (i+1)=rr A i+hh A i by simp [hh]]; field_simp; /-> ⊢ ff A (ll j) k i ^ 2 * (rr A i + hh A i - rr A i) = ff A (ll j) k i ^ 2 * hh A i -/ ring
  --> u0 : Space → ℝ;  c0 : ContDiff ℝ 1 u0;  s0 : HasCompactSupport u0
  --> ⊢ ∃ v, HI volume (fun x => wA A (x - XX A) * ∑ i, Dk u0 i x ^ 2 - UA A (x - XX A) * u0 x ^ 2) v ∧ -∑ j, ∑ k ∈ range 4, (∫ (x : Space), (fun j k x => F j k (x - XX A)) j k x * u0 x) ^ 2 ≤ v
  obtain ⟨u,c,s,rfl⟩:∃u:Space→ℝ,ContDiff ℝ 1 u∧HasCompactSupport u∧u0=fun x=>u (x-XX A):=⟨fun x=>u0 (x+XX A),by fun_prop,s0.comp_homeomorph (Homeomorph.addRight (XX A)),by simp⟩
  --> ⊢ ∃ v, HI volume (fun x => wA A (x - XX A) * ∑ i, Dk (fun x => u (x - XX A)) i x ^ 2 - UA A (x - XX A) * (fun x => u (x - XX A)) x ^ 2) v ∧ -∑ j, ∑ k ∈ range 4, (∫ (x : Space), … * (fun x => u (x - XX A)) x) ^ 2 ≤ v
  have bu:=BC.of c.continuous s
  --> bu : BC u
  have w:LocallyIntegrable (wA A):=((Wc A).comp continuous_norm).locallyIntegrable.indicator (s:={x:Space|‖x‖≤ RR A}) (measurable_norm measurableSet_Iic)
  have I:=(HI.of ((BC.sum univ fun i _=>(BC.of (Dkc c i) (s.fderiv_apply ℝ _)).sq).loc w)).sub (.of (bu.sq.loc (UAl B hA)))
  --> I : HI volume (fun x => wA A x * ∑ i, Dk u i x ^ 2 - UA A x * u x ^ 2) ((∫ (x : Space), wA A x * ∑ i, Dk u i x ^ 2) - ∫ (x : Space), UA A x * u x ^ 2)
  refine ⟨_,HI.cg ⟨I.1.comp_sub_right (XX A),integral_sub_right_eq_self (fun x=>wA A x*∑ i,Dk u i x^2-UA A x*u x^2) _⟩ (fun x=>by simp only [Dk,fderiv_comp_sub]) rfl,?_⟩
  --> ⊢ … ≤ ∫ (x : Space), wA A x * ∑ i, Dk u i x ^ 2 - UA A x * u x ^ 2 ∂volume
  rw [shell le_rfl R.le I.1 (fun r w=>Wr A r*r^2*∑ i,Dk u i (r•w.1)^2-Qr A r*u (r•w.1)^2)]
  --> ⊢ … ≤ ∫ (r : ℝ) in 0..RR A, ∫ (w : ↑Sp), Wr A r * r ^ 2 * ∑ i, Dk u i (r • ↑w) ^ 2 - Qr A r * u (r • ↑w) ^ 2 ∂sm
  · refine le_of_eq_of_le ?_ (chan (Wc A) (Qc A) R.le (fun r p l=>Wpos B hA H r p 12000 le_rfl (by simpa [rr] using l)) (fun l a=>∑ k∈range 4,bf A l a 12000 k^2) (by simp [bf]) (radial B hA H) c)
    --> ⊢ … = ∑ j, -∑ k ∈ range 4, bf A (ll j) (ch u j) 12000 k ^ 2
    rw [sum_neg_distrib,neg_inj]; refine sum_congr rfl fun j _=>sum_congr rfl fun k _=>?_
    --> j : Fin 4;  x✝¹ : j ∈ univ;  k : ℕ;  x✝ : k ∈ range 4  ⊢ … = bf A (ll j) (ch u j) 12000 k ^ 2
    rw [integral_sub_right_eq_self (fun x=>F j k x*u x),f j k u bu,bf,if_pos (by unfold ll; /-> ⊢ (if ↑j = 0 then 0 else 1) < 2 -/ split_ifs <;> simp)]
  --> ⊢ ∀ (r : ℝ), 0 < r → ∀ (w : ↑Sp), r ^ 2 * (wA A (r • ↑w) * ∑ i, Dk u i (r • ↑w) ^ 2 - UA A (r • ↑w) * u (r • ↑w) ^ 2) = if 0 < r ∧ r ≤ RR A then Wr A r * r ^ 2 * ∑ i, Dk u i (r • ↑w) ^ 2 - Qr A r * u (r • ↑w) ^ 2 else 0
  intro r p w; simp only [wA,UA,spr w p,p,true_and,Qr]; split_ifs with l
  --> r : ℝ;  p : 0 < r;  w : ↑Sp;  l : r ≤ RR A
  --> ⊢ r ^ 2 * (Wr A r * ∑ i, Dk u i (r • ↑w) ^ 2 - (ZZ A * (1 / r) + (pl 0 A (r ^ 2) - ZZ A / max r (RR A))) * u (r • ↑w) ^ 2) = … - (ZZ A * r + (pl 0 A (r ^ 2) - ZZ A / RR A) * r ^ 2) * u (r • ↑w) ^ 2
  · rw [max_eq_right l]; /-> ⊢ r ^ 2 * (Wr A r * ∑ i, Dk u i (r • ↑w) ^ 2 - (ZZ A * (1 / r) + (pl 0 A (r ^ 2) - ZZ A / RR A)) * u (r • ↑w) ^ 2) = … -/ field_simp
  --> r : ℝ;  p : 0 < r;  w : ↑Sp;  l : ¬r ≤ RR A
  --> ⊢ r ^ 2 * (0 * ∑ i, Dk u i (r • ↑w) ^ 2 - (ZZ A * (1 / r) + (pl 0 A (r ^ 2) - ZZ A / max r (RR A))) * u (r • ↑w) ^ 2) = 0
  · have l:=(not_le.1 l).le
    --> l : RR A ≤ r
    rw [max_eq_left l,pl0 B 0 hA (by gcongr)]; /-> ⊢ r ^ 2 * (0 * ∑ i, Dk u i (r • ↑w) ^ 2 - (ZZ A * (1 / r) + (0 - ZZ A / r)) * u (r • ↑w) ^ 2) = 0 -/ ring
end
open Function in
lemma many (B:Ba) (H:∀A<36,Ra A) (G:∀p,Good 1 p) {n up} {ψ:Cf n→ℝ} (c:ContDiff ℝ 1 ψ) (s:HasCompactSupport ψ) (P:Pauli up ψ) (o:∫ x,ψ x^2=1):
    ∃v,HI volume (fun x=>kinetic (fun _=>1) ψ x-(∑ i,∑ A:Fin 36,UA A (x i-XX A))*ψ x^2) v ∧ -(2*∑ A:Fin 36,∑ j,∑ k∈range 4,nf A (ll j) k)≤ v := by
  choose F b f using fun A:Fin 36=>atom B A.2 (H A A.2)
  --> F : Fin 36 → Fin 4 → ℕ → Space → ℝ
  --> b : ∀ (A : Fin 36) (j : Fin 4) (k : ℕ), BC (F A j k) ∧ ∫ (x : Space), F A j k x ^ 2 = nf (↑A) (ll j) k
  --> f : ∀ (A : Fin 36) (u : Space → ℝ), ContDiff ℝ 1 u → HasCompactSupport u → ∃ v, HI volume (fun x => wA (↑A) (x - XX ↑A) * ∑ i, Dk u i x ^ 2 - UA (↑A) (x - XX ↑A) * u x ^ 2) v ∧ -∑ j, ∑ k ∈ range 4, (∫ (x : Space), F A j k x * u x) ^ 2 ≤ v
  have bp:=BC.of c.continuous s
  --> bp : BC ψ
  have W x:∑ A:Fin 36,wA A (x-XX A)≤1/2 := by
    obtain ⟨t,g⟩:=G x; simp [FA,sum_range] at g
    --> t : ℕ;  g : 0 ≤ 0.99982 + ∑ i, pl 1 (↑i) (‖x - XX ↑i‖ ^ 2)
    have:∑ A:Fin 36,wA A (x-XX A)≤∑ A:Fin 36,Wr A ‖x-XX A‖:=sum_le_sum fun A _=>by
      --> A : Fin 36;  x✝ : A ∈ univ  ⊢ wA (↑A) (x - XX ↑A) ≤ Wr ↑A ‖x - XX ↑A‖
      unfold wA; split_ifs with l; /-> l : ‖x - XX ↑A‖ ≤ RR ↑A  ⊢ Wr ↑A ‖x - XX ↑A‖ ≤ Wr ↑A ‖x - XX ↑A‖ -/ rfl
      --> l : ¬‖x - XX ↑A‖ ≤ RR ↑A  ⊢ 0 ≤ Wr ↑A ‖x - XX ↑A‖
      rw [Wr,pl0 B 1 A.2 (pow_le_pow_left₀ (B.r A A.2).1.le (not_le.1 l).le 2)]; /-> ⊢ 0 ≤ (5e-6 - 0) / 2 -/ norm_num
    simp [Wr,←sum_div] at this; /-> this : ∑ A, wA (↑A) (x - XX ↑A) ≤ (36 * 5e-6 - ∑ x_1, pl 1 (↑x_1) (‖x - XX ↑x_1‖ ^ 2)) / 2 -/ linarith
  have T i:=(HI.all fun k=>(BC.of ((c.continuous_fderiv one_ne_zero).clm_apply continuous_const) (s.fderiv_apply ℝ (dir i k))).sq.i.mul (1/2)).sub (HI.all fun A:Fin 36=>.of (singI bp.sq i (UAl B A.2) (fun _=>XX A) continuous_const))
  --> T : ∀ (i : Fin (n + 1)), HI volume (fun x => ∑ i_1, 1 / 2 * (fderiv ℝ ψ x) (dir i i_1) ^ 2 - ∑ i_1, UA (↑i_1) (x i - XX ↑i_1) * ψ x ^ 2) ((∑ i_1, 1 / 2 * ∫ (x : Cf n), (fderiv ℝ ψ x) (dir i i_1) ^ 2) - ∑ i_1, ∫ (x : Cf n), UA (↑i_1) (x i - XX ↑i_1) * ψ x ^ 2)
  have Y i:=(HI.all fun A=>HI.all fun j=>HI.sum (range 4) fun k _=>((pjB (b A j k).1 bp i).mul bp).i).mul (-1)
  --> Y : ∀ (i : Fin (n + 1)), HI volume (fun x => -1 * ∑ i_1, ∑ i_2, ∑ i_3 ∈ range 4, pj (F i_1 i_2 i_3) ψ i x * ψ x) (-1 * ∑ i_1, ∑ i_2, ∑ i_3 ∈ range 4, ∫ (x : Cf n), pj (F i_1 i_2 i_3) ψ i x * ψ x)
  refine ⟨_,(HI.all T).cg (fun x=>?_) rfl,le_trans ?_ (sum_le_sum fun i _=>(Y i).sl (T i) i fun x=>?_)⟩
  --> x : Cf n
  --> ⊢ ∑ i, (∑ i_1, 1 / 2 * (fderiv ℝ ψ x) (dir i i_1) ^ 2 - ∑ i_1, UA (↑i_1) (x i - XX ↑i_1) * ψ x ^ 2) = …
  · simp only [kinetic,sum_sub_distrib,sum_mul,dir]; congr! 3; /-> x✝¹ : Fin (n + 1);  a✝¹ : x✝¹ ∈ univ;  x✝ : Fin 3;  a✝ : x✝ ∈ univ  ⊢ 1 / 2 * (fderiv ℝ ψ x) (Pi.single x✝¹ (EuclideanSpace.single x✝ 1)) ^ 2 = (fderiv ℝ ψ x) (Pi.single x✝¹ (EuclideanSpace.single x✝ 1)) ^ 2 / (2 * 1) -/ ring
  --> ⊢ … ≤ ∑ i, -1 * ∑ i_1, ∑ i_2, ∑ i_3 ∈ range 4, ∫ (x : Cf n), pj (F i_1 i_2 i_3) ψ i x * ψ x
  · rw [←mul_sum,neg_one_mul,neg_le_neg_iff,sum_comm,mul_sum]; refine sum_le_sum fun A _=>?_
    --> A : Fin 36;  x✝ : A ∈ univ
    --> ⊢ ∑ x, ∑ i, ∑ i_1 ∈ range 4, ∫ (x_1 : Cf n), pj (F A i i_1) ψ x x_1 * ψ x_1 ≤ 2 * …
    rw [sum_comm,mul_sum]; refine sum_le_sum fun j _=>?_
    --> j : Fin 4;  x✝ : j ∈ univ
    --> ⊢ ∑ x, ∑ i ∈ range 4, ∫ (x_1 : Cf n), pj (F A j i) ψ x x_1 * ψ x_1 ≤ 2 * ∑ k ∈ range 4, nf (↑A) (ll j) k
    rw [sum_comm,mul_sum]; refine sum_le_sum fun k _=>?_
    --> k : ℕ;  x✝ : k ∈ range 4  ⊢ ∑ x, ∫ (x_1 : Cf n), pj (F A j k) ψ x x_1 * ψ x_1 ≤ 2 * nf (↑A) (ll j) k
    rw [←(b A j k).2]; /-> ⊢ ∑ x, ∫ (x_1 : Cf n), pj (F A j k) ψ x x_1 * ψ x_1 ≤ 2 * ∫ (x : Space), F A j k x ^ 2 -/ exact pauli2 (b A j k).1 bp o P
  --> i : Fin (n + 1);  x✝ : i ∈ univ;  x : Fin (n + 1) → Space
  --> ⊢ ∫ (y : Space), -1 * ∑ i_1, ∑ i_2, ∑ i_3 ∈ range 4, pj (F i_1 i_2 i_3) ψ i (update x i y) * ψ (update x i y) ≤ ∫ (y : Space), ∑ i_1, 1 / 2 * (fderiv ℝ ψ (update x i y)) (dir i i_1) ^ 2 - ∑ i_1, UA (↑i_1) (update x i y i - XX ↑i_1) * ψ (update x i y) ^ 2
  let u:=fun y=>ψ (update x i y)
  have cu:ContDiff ℝ 1 u:=c.comp (contDiff_update 1 x i)
  have su:HasCompactSupport u:=s.comp_isClosedEmbedding (isClosedEmbedding_update x i)
  have bu:=BC.of cu.continuous su
  --> bu : BC u
  have d k y:fderiv ℝ ψ (update x i y) (dir i k)=Dk u k y := by
    have:HasFDerivAt u _ y:=(c.differentiable one_ne_zero _).hasFDerivAt.comp y (hasFDerivAt_update x y)
    --> this : HasFDerivAt u (fderiv ℝ ψ (update x i y) ∘SL ContinuousLinearMap.pi (Pi.single i (ContinuousLinearMap.id ℝ Space))) y
    rw [Dk,this.fderiv,ContinuousLinearMap.comp_apply]; congr 1; funext j; by_cases e:j=i
    --> j : Fin (n + 1);  e : j = i
    --> ⊢ dir i k j = (ContinuousLinearMap.pi (Pi.single i (ContinuousLinearMap.id ℝ Space))) (ee k) j
    · subst e; /-> x✝ : j ∈ univ;  this : HasFDerivAt u (fderiv ℝ ψ (update x j y) ∘SL ContinuousLinearMap.pi (Pi.single j (ContinuousLinearMap.id ℝ Space))) y  ⊢ dir j k j = (ContinuousLinearMap.pi (Pi.single j (ContinuousLinearMap.id ℝ Space))) (ee k) j -/ simp [dir,ee]
    --> j : Fin (n + 1);  e : ¬j = i
    --> ⊢ dir i k j = (ContinuousLinearMap.pi (Pi.single i (ContinuousLinearMap.id ℝ Space))) (ee k) j
    · simp [dir,e]
  choose v v1 v2 using fun A=>f A u cu su
  --> v : Fin 36 → ℝ
  --> v1 : ∀ (A : Fin 36), HI volume (fun x => wA (↑A) (x - XX ↑A) * ∑ i, Dk u i x ^ 2 - UA (↑A) (x - XX ↑A) * u x ^ 2) (v A)
  --> v2 : ∀ (A : Fin 36), -∑ j, ∑ k ∈ range 4, (∫ (x : Space), F A j k x * u x) ^ 2 ≤ v A
  have y:=(HI.all fun A=>HI.all fun j=>HI.sum (range 4) fun k _=>(((b A j k).1.mul bu).i.mul (∫ y,F A j k y*u y)).cg (g:=fun y=>pj (F A j k) ψ i (update x i y)*ψ (update x i y)) (fun y=>by simp [pj,u]; ring) (sq _).symm).mul (-1)
  --> y : HI volume (fun x_1 => -1 * ∑ i_1, ∑ i_2, ∑ i_3 ∈ range 4, pj (F i_1 i_2 i_3) ψ i (update x i x_1) * ψ (update x i x_1)) (-1 * ∑ i, ∑ i_1, ∑ i_2 ∈ range 4, (∫ (y : Space), F i i_1 i_2 y * u y) ^ 2)
  have t:=(HI.all fun k=>(BC.of (Dkc cu k) (su.fderiv_apply ℝ _)).sq.i.mul (1/2)).sub (HI.all fun A:Fin 36=>.of (((bu.sq.sh (-XX A)).loc (UAl B A.2)).comp_sub_right (XX A)))
  --> t : HI volume (fun x => ∑ i, 1 / 2 * Dk u i x ^ 2 - ∑ i, UA (↑i) (x - XX ↑i) * u (x - XX ↑i - -XX ↑i) ^ 2) ((∑ i, 1 / 2 * ∫ (x : Space), Dk u i x ^ 2) - ∑ i, ∫ (x : Space), UA (↑i) (x - XX ↑i) * u (x - XX ↑i - -XX ↑i) ^ 2)
  simp only [sub_neg_eq_add,sub_add_cancel] at t
  --> t : HI volume (fun x => ∑ i, 1 / 2 * Dk u i x ^ 2 - ∑ x_1, UA (↑x_1) (x - XX ↑x_1) * u x ^ 2) (… - ∑ x, ∫ (x_1 : Space), UA (↑x) (x_1 - XX ↑x) * u x_1 ^ 2)
  rw [y.2,neg_one_mul,←sum_neg_distrib]; simp only [d,update_self]
  --> ⊢ ∑ x, -∑ i, ∑ i_1 ∈ range 4, (∫ (y : Space), F x i i_1 y * u y) ^ 2 ≤ ∫ (y : Space), ∑ x, 1 / 2 * Dk u x y ^ 2 - ∑ x_1, UA (↑x_1) (y - XX ↑x_1) * ψ (update x i y) ^ 2
  refine (sum_le_sum fun A _=>v2 A).trans ((HI.all v1).le (.of t.1) fun p=>?_)
  --> p : Space
  --> ⊢ ∑ i, (wA (↑i) (p - XX ↑i) * ∑ i, Dk u i p ^ 2 - UA (↑i) (p - XX ↑i) * u p ^ 2) ≤ ∑ x, 1 / 2 * Dk u x p ^ 2 - ∑ x_1, UA (↑x_1) (p - XX ↑x_1) * ψ (update x i p) ^ 2
  rw [sum_sub_distrib,←sum_mul,←mul_sum]; gcongr; /-> ⊢ ∑ i, wA (↑i) (p - XX ↑i) ≤ 1 / 2 -/ exact W p
lemma lower (B:Ba) (H:∀A<36,Ra A) (G:∀m<2,∀p,Good m p) {n up} {ψ:Cf n→ℝ} (S:(molecule (n+1) up nuclei).IsState ψ):
    En-(n+1)*mu-DD/2-2*∑ A∈range 36,∑ j∈range 4,∑ k∈range 4,nf A (if j=0 then 0 else 1) k≤(molecule (n+1) up nuclei).energy ψ := by
  obtain ⟨c,s,P,o⟩:=S
  --> c : ContDiff ℝ (↑⊤) ψ;  s : HasCompactSupport ψ;  P : (molecule (n + 1) up nuclei).Allowed ψ
  --> o : ∫ (x : Fin (n + 1) → Space), ψ x ^ 2 = 1
  obtain ⟨v,v1,v2⟩:=many B H (G 1 (by simp)) (c.of_le (by simp)) s P o
  --> v : ℝ
  --> v1 : HI volume (fun x => kinetic (fun x => 1) ψ x - (∑ i, ∑ A, UA (↑A) (x i - XX ↑A)) * ψ x ^ 2) v
  --> v2 : -(2 * ∑ A, ∑ j, ∑ k ∈ range 4, nf (↑A) (ll j) k) ≤ v
  have bp:=(BC.of c.continuous s).sq
  --> bp : BC fun x => ψ x ^ 2
  have E (i j:Fin (n+1)) (ne:j≠i):Integrable fun x:Cf n=>1/‖x i-x j‖*ψ x^2 := by
    obtain ⟨j,rfl⟩:=Fin.exists_succAbove_eq ne
    --> j : Fin n;  ne : i.succAbove j ≠ i
    --> ⊢ Integrable (fun x => 1 / ‖x i - x (i.succAbove j)‖ * ψ x ^ 2) volume
    exact singI bp i locC (·  j) (continuous_apply j)
  have I:=((v1.add (HI.all fun i=>HI.all fun A:Fin 36=>.of (singI bp i (UAl B A.2) (fun _=>XX A) continuous_const))).add
    (((HI.all fun i=>HI.sum (Iio i) fun j m=>.of (E i j (mem_Iio.1 m).ne)).sub (HI.all fun i=>HI.sum (range 36) fun A _=>(HI.of (singI bp i locC (fun _=>XX A) continuous_const)).mul (ZZ A))).add (bp.i.mul En))).cg
    (g:=fun x=>kinetic (fun _=>1) ψ x+(molecule (n+1) up nuclei).potential x*ψ x^2) (fun x=>by simp only [potE,←mul_assoc,mul_one_div,←sum_mul]; ring) rfl
  --> I : HI volume (fun x => kinetic (fun x => 1) ψ x + (molecule (n + 1) up nuclei).potential x * ψ x ^ 2) ((v + ∑ i, ∑ i_1, ∫ (x : Fin (n + 1) → Space), UA (↑i_1) (x i - XX ↑i_1) * ψ x ^ 2) + (((∑ i, ∑ i_1 < i, ∫ (x : Cf n), 1 / ‖x i - x i_1‖ * ψ x ^ 2) - ∑ i, ∑ i_1 ∈ range 36, ZZ i_1 * ∫ (x : Cf n), 1 / ‖x i - XX i_1‖ * ψ x ^ 2) + En * ∫ (x : Fin (n + 1) → Space), ψ x ^ 2))
  have J:=v1.add (bp.i.mul (En-(n+1)*mu-DD/2))
  --> J : HI volume (fun x => kinetic (fun x => 1) ψ x - (∑ i, ∑ A, UA (↑A) (x i - XX ↑A)) * ψ x ^ 2 + (En - (↑n + 1) * mu - DD / 2) * ψ x ^ 2) (v + (En - (↑n + 1) * mu - DD / 2) * ∫ (x : Fin (n + 1) → Space), ψ x ^ 2)
  refine le_trans ?_ (integral_mono_ae J.1 I.1 ?_)
  --> ⊢ … ≤ ∫ (x : Fin (n + 1) → Space), kinetic (fun x => 1) ψ x - (∑ i, ∑ A, UA (↑A) (x i - XX ↑A)) * ψ x ^ 2 + (En - (↑n + 1) * mu - DD / 2) * ψ x ^ 2
  · rw [J.2,o]; simp only [sum_range,ll] at v2 ⊢; /-> v2 : -(2 * ∑ x, ∑ j, ∑ i, nf (↑x) (if ↑j = 0 then 0 else 1) ↑i) ≤ v  ⊢ En - (↑n + 1) * mu - DD / 2 - 2 * ∑ i, ∑ i_1, ∑ i_2, nf (↑i) (if ↑i_1 = 0 then 0 else 1) ↑i_2 ≤ v + (En - (↑n + 1) * mu - DD / 2) * 1 -/ linarith
  --> ⊢ (fun x => kinetic (fun x => 1) ψ x - (∑ i, ∑ A, UA (↑A) (x i - XX ↑A)) * ψ x ^ 2 + (En - (↑n + 1) * mu - DD / 2) * ψ x ^ 2) ≤ᵐ[volume] fun x => kinetic (molecule (n + 1) up nuclei).mass ψ x + (molecule (n + 1) up nuclei).potential x * ψ x ^ 2
  filter_upwards [ae_all_iff.2 fun i=>ae_all_iff.2 (aene (n:=n) i)] with x ne
  --> x : Fin (n + 1) → Space;  ne : ∀ (i i_1 : Fin (n + 1)), i ≠ i_1 → x i ≠ x i_1
  --> ⊢ kinetic (fun x => 1) ψ x - (∑ i, ∑ A, UA (↑A) (x i - XX ↑A)) * ψ x ^ 2 + (En - (↑n + 1) * mu - DD / 2) * ψ x ^ 2 ≤ kinetic (molecule (n + 1) up nuclei).mass ψ x + (molecule (n + 1) up nuclei).potential x * ψ x ^ 2
  choose t g using fun i=>G 0 (by simp) (x i)
  --> t : Fin (n + 1) → ℕ
  --> g : ∀ (i : Fin (n + 1)), 0 ≤ (if 0 = 0 then mu - se (t i) else 0.99982) + ∑ A ∈ range 36, FA 0 (t i) A (x i)
  have O:=onsager (M:=288) (qq ·) (sg ·) (fun a=>XX (a.1/8)) (fun i=>SS (t i)) x (fun a=>(B.q a a.2).2) (fun _=>exp_pos _) ne
  --> O : ∑ i, (∑ a, qq ↑a * ke (SS (t i) + sg ↑a) (x i) (XX (↑a / 8)) - kk (SS (t i) + SS (t i)) 0 / 2) - (∑ a, ∑ b, qq ↑a * qq ↑b * ke (sg ↑a + sg ↑b) (XX (↑a / 8)) (XX (↑b / 8))) / 2 ≤ ∑ i, ∑ j < i, 1 / ‖x i - x j‖
  have D:DD=∑ a:Fin 288,∑ b:Fin 288,qq a*qq b*ke (sg a+sg b) (XX (a.1/8)) (XX (b.1/8)) := by
    simp only [DD,sum_range]; refine sum_congr rfl fun a _=>sum_congr rfl fun b _=>?_
    --> a : Fin 288;  x✝¹ : a ∈ univ;  b : Fin 288;  x✝ : b ∈ univ
    --> ⊢ qq ↑a * qq ↑b * kk (sg ↑a + sg ↑b) (dd (↑b / 8) (X0 (↑a / 8)) (X1 (↑a / 8)) (X2 (↑a / 8))) = …
    rw [kek (add_pos (B.q a a.2).2 (B.q b b.2).2),←ddE]; /-> ⊢ … = qq ↑a * qq ↑b * kk (sg ↑a + sg ↑b) (dd (↑b / 8) ((XX (↑a / 8)).ofLp 0) ((XX (↑a / 8)).ofLp 1) ((XX (↑a / 8)).ofLp 2)) -/ rfl
  have p s x m:∑ a∈range (8*m),qq a*ke (SS s+sg a) x (XX (a/8))=∑ A∈range m,Ph s A x := by
    induction m with
    --> ⊢ ∑ a ∈ range (8 * 0), qq a * ke (SS s + sg a) x (XX (a / 8)) = ∑ A ∈ range 0, Ph s A x
    | zero=>simp
    | succ m ih=>
      --> ih : ∑ a ∈ range (8 * m), qq a * ke (SS s + sg a) x (XX (a / 8)) = ∑ A ∈ range m, Ph s A x
      --> ⊢ ∑ a ∈ range (8 * (m + 1)), qq a * ke (SS s + sg a) x (XX (a / 8)) = ∑ A ∈ range (m + 1), Ph s A x
      rw [Nat.mul_succ,sum_range_add,ih,sum_range_succ _ m,Ph,add_right_inj]
      --> ⊢ ∑ x_1 ∈ range 8, qq (8 * m + x_1) * ke (SS s + sg (8 * m + x_1)) x (XX ((8 * m + x_1) / 8)) = ∑ g ∈ range 8, qq (8 * m + g) * ke (SS s + sg (8 * m + g)) x (XX m)
      exact sum_congr rfl fun g l=>by rw [show (8*m+g)/8=m by have:=mem_range.1 l; /-> g : ℕ;  l : g ∈ range 8;  this : g < 8 -/ omega]
  have K:∑ i,(∑ A∈range 36,ZZ A/‖x i-XX A‖-∑ A:Fin 36,UA A (x i-XX A)-mu)≤∑ i,(∑ a:Fin 288,qq a*ke (SS (t i)+sg a) (x i) (XX (a.1/8))-kk (SS (t i)+SS (t i)) 0/2):=sum_le_sum fun i _=>by
    --> i : Fin (n + 1);  x✝ : i ∈ univ
    --> ⊢ ∑ A ∈ range 36, ZZ A / ‖x i - XX A‖ - ∑ A, UA (↑A) (x i - XX ↑A) - mu ≤ ∑ a, qq ↑a * ke (SS (t i) + sg ↑a) (x i) (XX (↑a / 8)) - kk (SS (t i) + SS (t i)) 0 / 2
    have a:=g i; have b:=p (t i) (x i) 36
    --> a : 0 ≤ (if 0 = 0 then mu - se (t i) else 0.99982) + ∑ A ∈ range 36, FA 0 (t i) A (x i)
    --> b : ∑ a ∈ range (8 * 36), qq a * ke (SS (t i) + sg a) (x i) (XX (a / 8)) = ∑ A ∈ range 36, Ph (t i) A (x i)
    rw [show 8*36=288 from rfl] at b
    --> b : ∑ a ∈ range 288, qq a * ke (SS (t i) + sg a) (x i) (XX (a / 8)) = ∑ A ∈ range 36, Ph (t i) A (x i)
    simp only [FA,UA,se,if_true,sum_range,sum_add_distrib,sum_sub_distrib,mul_one_div] at a b ⊢; linarith
  beta_reduce at O; rw [←D] at O
  --> O : … - DD / 2 ≤ ∑ i, ∑ j < i, 1 / ‖x i - x j‖
  rw [sum_sub_distrib,sum_sub_distrib,sum_const,card_fin,nsmul_eq_mul,Nat.cast_succ] at K
  --> K : ∑ x_1, ∑ A ∈ range 36, ZZ A / ‖x x_1 - XX A‖ - ∑ x_1, ∑ A, UA (↑A) (x x_1 - XX ↑A) - (↑n + 1) * mu ≤ …
  rw [potE,show (molecule (n+1) up nuclei).mass=fun _=>1 from rfl]; /-> ⊢ … ≤ kinetic (fun x => 1) ψ x + (∑ i, ∑ j < i, 1 / ‖x i - x j‖ - ∑ i, ∑ A ∈ range 36, ZZ A / ‖x i - XX A‖ + En) * ψ x ^ 2 -/ linear_combination mul_le_mul_of_nonneg_right (add_le_add K O) (sq_nonneg (ψ x))
end

set_option maxRecDepth 10000
theorem main : Facts → Claim (-1466.62) ∧ ¬Claim (-1268.42) :=
  by
   rintro ⟨a,b,c,d,q,⟨m,r⟩,k,g,v,l,t,_⟩
   --> a : ∀ a < Numerics.nb, 0 < Numerics.bs a
   --> b : ∀ k < 74, 0 < Numerics.GM k k k ∧ 0 < Numerics.GM 74 k k
   --> c : ∀ a < Numerics.nb, ∀ b < Numerics.nb, |Numerics.PP a b| ≤ Numerics.pw a * Numerics.pw b ∧ 2e-6 ≤ Numerics.ps a b
   --> d : 2 * Numerics.E1 + (Numerics.E2 + Numerics.Er) / 2 + Numerics.En < -1268.42
   --> q : ∀ a < 288, 0 ≤ Numerics.qq a ∧ 0 < Numerics.sg a;  m : 0.55 ≤ Numerics.mu
   --> r : ∀ A < 36, 0 < Numerics.RR A ∧ Numerics.RR A ≤ 20 ∧ 0 ≤ Numerics.ZZ A ∧ |Numerics.X0 A| ≤ 20 ∧ |Numerics.X1 A| ≤ 20 ∧ |Numerics.X2 A| ≤ 20
   --> k : ∀ A < 36, ∀ j < 28, Numerics.kn A j ≤ Numerics.RR A ^ 2
   --> g : ∀ A < 36, 0 < Numerics.rr A 0 ∧ Numerics.q0 A * Numerics.rr A 0 ≤ (5e-6 - Numerics.pu 1 A 0 (Numerics.rr A 0 ^ 2)) / 2 ∧ ∀ i < 12000, 0 < Numerics.hh A i ∧ 0 < Numerics.rr A i ∧ 0 ≤ Numerics.wl A i ∧ ∀ l < 3, 0 ≤ Numerics.cl A l i
   --> v : ∀ A < 36, ∀ l < 3, Numerics.q0 A * Numerics.rr A 0 ^ 2 ≤ Numerics.VV A l 0 0 0 ∧ ∀ i < 24000, Numerics.psd 6 fun j k => Numerics.loc A l i j k
   --> l : -1466.62 ≤ Numerics.En - 148 * Numerics.mu - Numerics.DD / 2 - 2 * ∑ A ∈ Finset.range 36, ∑ j ∈ Finset.range 4, ∑ k ∈ Finset.range 4, Numerics.nf A (if j = 0 then 0 else 1) k
   --> t : ∀ m < 2, ∀ i < 400, ∀ k < 20, Numerics.tree 60 m 0 ((Numerics.eg (i / 20) + Numerics.eg (i / 20 + 1)) / 2) ((Numerics.eg (i % 20) + Numerics.eg (i % 20 + 1)) / 2) ((Numerics.eg k + Numerics.eg (k + 1)) / 2) ((Numerics.eg (i / 20 + 1) - Numerics.eg (i / 20)) / 2) ((Numerics.eg (i % 20 + 1) - Numerics.eg (i % 20)) / 2) ((Numerics.eg (k + 1) - Numerics.eg k) / 2) = 0
   --> right✝ : True
   obtain ⟨φ,s,e⟩:=upper a b c d
   --> φ : (Fin 148 → Space) → ℝ;  s : (molecule 148 74 nuclei).IsState φ
   --> e : (molecule 148 74 nuclei).energy φ < -1268.42
   have B:Ba:=⟨q,m,r,k⟩
   have L:(-1466.62:ℝ)∈lowerBounds ((molecule 148 74 nuclei).energy '' {ψ|(molecule 148 74 nuclei).IsState ψ}) := by
     rintro _ ⟨ψ,S,rfl⟩
     --> ψ : (Fin 148 → Space) → ℝ;  S : ψ ∈ {ψ | (molecule 148 74 nuclei).IsState ψ}
     --> ⊢ -1466.62 ≤ (molecule 148 74 nuclei).energy ψ
     have h:=lower B (fun A h=>⟨g A h,v A h⟩) (fun m h=>allG B (t m h)) (n:=147) S
     --> h : Numerics.En - (↑147 + 1) * Numerics.mu - Numerics.DD / 2 - 2 * ∑ A ∈ Finset.range 36, ∑ j ∈ Finset.range 4, ∑ k ∈ Finset.range 4, Numerics.nf A (if j = 0 then 0 else 1) k ≤ (molecule (147 + 1) 74 nuclei).energy ψ
     rw [show ((147:ℕ):ℝ)+1=148 by norm_num] at h
     --> h : Numerics.En - 148 * Numerics.mu - Numerics.DD / 2 - … ≤ …
     exact l.trans h
   exact ⟨le_csInf ⟨_,φ,s,rfl⟩ L,not_le.2 ((csInf_le ⟨_,L⟩ ⟨φ,s,rfl⟩).trans_lt e)⟩
```
